# The hydride ion in two dimensions: bounds proved in Lean

## Problem

I want a rigorous lower bound on the ground-state energy of the hydride ion in two dimensions: two electrons that move in a plane around a fixed unit charge, with the usual 1/r interactions and nonrelativistic kinetic energy. In effective atomic units, this is the negatively charged donor, or D⁻ centre, in a very narrow semiconductor quantum well. The neutral atom's energy in the plane is -2 hartree. The known value, from my own variational calculation, is -2.24027536 hartree.

## Result

The exact value is -2.24027536358935344582658490638560349201311345152380419033400638204922873984432… The proved lower and upper bounds agree to 345 decimal places. The bounds differ by 1.4e-346 of the size of the lower one. The known value quoted above is only approximate.

## The claim in Lean 4

```lean
import Mathlib

open MeasureTheory

abbrev Space := EuclideanSpace ℝ (Fin 2)

/-- The Coulomb energy of electrons at `x`, among nuclei given as (charge, position). -/
noncomputable def potential {N : ℕ} (nuclei : List (ℝ × Space)) (x : Fin N → Space) : ℝ :=
  ∑ i, ((∑ j ∈ Finset.Iio i, 1 / ‖x i - x j‖) - (nuclei.map fun n => n.1 / ‖x i - n.2‖).sum)

noncomputable def kinetic {N : ℕ} (ψ : (Fin N → Space) → ℝ) (x : Fin N → Space) : ℝ :=
  ∑ i, ∑ k, fderiv ℝ ψ x (Pi.single i (EuclideanSpace.single k 1)) ^ 2 / 2

/-- Every state of `N` electrons, of which the first `up` have spin up, has energy at least `E`. -/
def EnergyAtLeast (N up : ℕ) (nuclei : List (ℝ × Space)) (E : ℝ) : Prop :=
  ∀ ψ : (Fin N → Space) → ℝ, ContDiff ℝ (⊤ : ℕ∞) ψ → HasCompactSupport ψ →
    (∀ i j : Fin N, i ≠ j → (i.val < up ↔ j.val < up) → ∀ x, ψ (x ∘ Equiv.swap i j) = -ψ x) →
    E * ∫ x, ψ x ^ 2 ≤ ∫ x, (kinetic ψ x + potential nuclei x * ψ x ^ 2)

/-- The charge of the nucleus. -/
noncomputable def Z : ℝ := 1

/-- Every state of two electrons in the plane has energy at least `bound`. -/
def Claim (bound : ℝ) : Prop :=
  EnergyAtLeast 2 1 [(Z, 0)] bound
```

## Numerical facts

These assertions were checked in ball arithmetic. The proof assumes them, as the proposition `Facts` about exact real numbers, with their definitions in the namespace `Numerics`. A body of `...` stands for an array in the certificate.

```python
# Written by solver/run.sh. See solver/README.md.
bits = 1951

# ---- With unit charge and the repulsion critical(), exp(s a(x, p, v)) is a supersolution at the energy -2, where x = s / (s + 4). ----
def critical() -> Real: ...
def exponent(i: Nat, j: Nat, k: Nat) -> Real: ...
def degrees(i: Nat) -> Nat: ...
def Ba(i: Nat, j: Nat, k: Nat) -> Real:
    return exponent(i, j, k) if i <= degrees(0) and j + k <= degrees(1) else 0
def Bs(i: Nat, j: Nat, k: Nat) -> Real:
    return (Ba(i, j, k) + ((0 if i == 0 else (Ba(i - 1 + 1, j, k) * (real(i - 1) + 1))) - (0 if i == 0 else (0 if i - 1 == 0 else (Ba(i - 1 - 1 + 1, j, k) * (real(i - 1 - 1) + 1)))) - (0 if j == 0 else (Ba(i, j - 1 + 1, k) * (real(j - 1) + 1))) - (0 if k == 0 else (Ba(i, j, k - 1 + 1) * (real(k - 1) + 1)))))
def Bt(i: Nat, j: Nat, k: Nat) -> Real:
    return (Ba(i, j, k + 1) * (real(k) + 1))
def Bu(i: Nat, j: Nat, k: Nat) -> Real:
    return (Ba(i, j + 1, k) * (real(j) + 1))
@table(18, 18, 18)
def Ts(i: Nat, j: Nat, k: Nat) -> Real:
    return Bs(i, j, k)
@table(18, 18, 18)
def Tt(i: Nat, j: Nat, k: Nat) -> Real:
    return Bt(i, j, k)
@table(18, 18, 18)
def Tu(i: Nat, j: Nat, k: Nat) -> Real:
    return Bu(i, j, k)
@table(18, 18, 18)
def Bss(i: Nat, j: Nat, k: Nat) -> Real:
    return sum(Ts(a, b, c) * Ts(i - a, j - b, k - c) for a in range(i + 1) for b in range(j + 1) for c in range(k + 1))
@table(18, 18, 18)
def Btt(i: Nat, j: Nat, k: Nat) -> Real:
    return sum(Tt(a, b, c) * Tt(i - a, j - b, k - c) for a in range(i + 1) for b in range(j + 1) for c in range(k + 1))
@table(18, 18, 18)
def Buu(i: Nat, j: Nat, k: Nat) -> Real:
    return sum(Tu(a, b, c) * Tu(i - a, j - b, k - c) for a in range(i + 1) for b in range(j + 1) for c in range(k + 1))
@table(18, 18, 18)
def Bus(i: Nat, j: Nat, k: Nat) -> Real:
    return sum(Tu(a, b, c) * Ts(i - a, j - b, k - c) for a in range(i + 1) for b in range(j + 1) for c in range(k + 1))
@table(18, 18, 18)
def But(i: Nat, j: Nat, k: Nat) -> Real:
    return sum(Tu(a, b, c) * Tt(i - a, j - b, k - c) for a in range(i + 1) for b in range(j + 1) for c in range(k + 1))
@table(18, 18, 18)
def Bsum(i: Nat, j: Nat, k: Nat) -> Real:
    return (((0 if i == 0 else (Bs(i - 1 + 1, j, k) * (real(i - 1) + 1))) - (0 if i == 0 else (0 if i - 1 == 0 else (Bs(i - 1 - 1 + 1, j, k) * (real(i - 1 - 1) + 1)))) - (0 if j == 0 else (Bs(i, j - 1 + 1, k) * (real(j - 1) + 1))) - (0 if k == 0 else (Bs(i, j, k - 1 + 1) * (real(k - 1) + 1)))) + (Bt(i, j, k + 1) * (real(k) + 1)) + (Bu(i, j + 1, k) * (real(j) + 1)))
@table(18, 18, 18)
def Blap(i: Nat, j: Nat, k: Nat) -> Real:
    return (((((0 if j == 0 else Bsum(i, j - 1, k)) + Bu(i, j, k)) - (0 if k == 0 else (0 if k - 1 == 0 else ((0 if j == 0 else Bsum(i, j - 1, k - 1 - 1)) + Bu(i, j, k - 1 - 1))))) + (2 * (0 if j == 0 else (Bs(i, j - 1, k) - (0 if k == 0 else Bt(i, j - 1, k - 1))))) + (((0 if j == 0 else (0 if j - 1 == 0 else (((0 if i == 0 else (Bu(i - 1 + 1, j - 1 - 1, k) * (real(i - 1) + 1))) - (0 if i == 0 else (0 if i - 1 == 0 else (Bu(i - 1 - 1 + 1, j - 1 - 1, k) * (real(i - 1 - 1) + 1)))) - (0 if j - 1 - 1 == 0 else (Bu(i, j - 1 - 1 - 1 + 1, k) * (real(j - 1 - 1 - 1) + 1))) - (0 if k == 0 else (Bu(i, j - 1 - 1, k - 1 + 1) * (real(k - 1) + 1)))) + (Bs(i, j - 1 - 1 + 1, k) * (real(j - 1 - 1) + 1))))) - (0 if k == 0 else (0 if k - 1 == 0 else (((0 if i == 0 else (Bu(i - 1 + 1, j, k - 1 - 1) * (real(i - 1) + 1))) - (0 if i == 0 else (0 if i - 1 == 0 else (Bu(i - 1 - 1 + 1, j, k - 1 - 1) * (real(i - 1 - 1) + 1)))) - (0 if j == 0 else (Bu(i, j - 1 + 1, k - 1 - 1) * (real(j - 1) + 1))) - (0 if k - 1 - 1 == 0 else (Bu(i, j, k - 1 - 1 - 1 + 1) * (real(k - 1 - 1 - 1) + 1)))) + (Bs(i, j + 1, k - 1 - 1) * (real(j) + 1)))))) + (0 if k == 0 else (((Bu(i, j, k - 1 + 1) * (real(k - 1) + 1)) + (Bt(i, j + 1, k - 1) * (real(j) + 1))) - (0 if j == 0 else (0 if j - 1 == 0 else ((Bu(i, j - 1 - 1, k - 1 + 1) * (real(k - 1) + 1)) + (Bt(i, j - 1 - 1 + 1, k - 1) * (real(j - 1 - 1) + 1)))))))) + (4 * (0 if j == 0 else (real(1) if i == 0 and j - 1 == 0 and k == 0 else 0)))) - (critical() * ((real(1) if i == 0 and j == 0 and k == 0 else 0) - (0 if k == 0 else (0 if k - 1 == 0 else (real(1) if i == 0 and j == 0 and k - 1 - 1 == 0 else 0))))))
@table(18, 18, 18)
def Bgrad(i: Nat, j: Nat, k: Nat) -> Real:
    return ((0 if j == 0 else (((Bss(i, j - 1, k) + Btt(i, j - 1, k) + Buu(i, j - 1, k)) - (2 * (real(1) if i == 0 and j - 1 == 0 and k == 0 else 0))) - (0 if k == 0 else (0 if k - 1 == 0 else ((Bss(i, j - 1, k - 1 - 1) + Btt(i, j - 1, k - 1 - 1) + Buu(i, j - 1, k - 1 - 1)) - (2 * (real(1) if i == 0 and j - 1 == 0 and k - 1 - 1 == 0 else 0))))))) + (2 * (((0 if j == 0 else (0 if j - 1 == 0 else Bus(i, j - 1 - 1, k))) - (0 if k == 0 else (0 if k - 1 == 0 else Bus(i, j, k - 1 - 1)))) + (0 if k == 0 else (But(i, j, k - 1) - (0 if j == 0 else (0 if j - 1 == 0 else But(i, j - 1 - 1, k - 1))))))))
@table(18, 18, 18)
def Bslack(i: Nat, j: Nat, k: Nat) -> Real:
    return ((0 if i == 0 else (Blap(i - 1, j, k) - (4 * Bgrad(i - 1, j, k)))) - Blap(i, j, k))
pieces = degrees(2)
degx = 2 * degrees(0) + 5
degp = 2 * degrees(1) + 5
# Up to a positive factor, the Bernstein coefficient l of t^i, in degree n, on the interval b.
def bernstein(n: Nat, b: Nat, l: Nat, i: Nat) -> Real:
    return sum((choose(i, r) * ((real(b) + 1) / pieces) ** r * (b / pieces) ** (i - r) * choose(n - i, l - r) if r <= l else 0) for r in range(i + 1))
@table(3, pieces, max(degx, degp) + 1, max(degx, degp) + 1)
def Bm(axis: Nat, b: Nat, l: Nat, i: Nat) -> Real:
    return bernstein(degx if axis == 0 else degp if axis == 1 else degp // 2, b, l, i)
@table(pieces, degx + 1, degp + 1, degp // 2 + 1)
def Bx(b: Nat, l: Nat, j: Nat, k: Nat) -> Real:
    return sum((Bslack(i, j - 2 * k, 2 * k) if 2 * k <= j else 0) * Bm(0, b, l, i) for i in range(degx + 1))
@table(pieces, degx + 1, pieces, degp + 1, degp // 2 + 1)
def Bp(b: Nat, l: Nat, b2: Nat, l2: Nat, k: Nat) -> Real:
    return sum(Bx(b, l, j, k) * Bm(1, b2, l2, j) for j in range(degp + 1))
assert 0 < pieces and all(Bslack(i, j, 2 * k + 1) == 0 for i in range(degx + 1) for j in range(degp + 1) for k in range(degp // 2 + 1))
assert all(0 <= sum(Bp(b, l, b2, l2, k) * Bm(2, b3, l3, k) for k in range(degp // 2 + 1))
           for b in range(pieces) for l in range(degx + 1) for b2 in range(pieces) for l2 in range(degp + 1) for b3 in range(pieces) for l3 in range(degp // 2 + 1))

charge = real(1)
repulsion = real(1)
theta = real(0.21397044714)
assert 0 < charge and repulsion <= 1 and 0 <= theta and theta <= 1 and (1 - theta) * critical() * charge <= repulsion

energy = -2.240275363589353445826584…(349 characters)
eps = 0.0000000000000000000000000000000000000000000000000000000000000000000000000000000000000000000000000000000000000000000000000000000000000000000000000000000000000000000000000000000000000000000000000000000000000000000000000000000000000000000000000000000000000000000000000000000000000000000000000000000000000000000000000000000000000000000000000000000001618
kappa = 0.9148323
smax = real(612)
# These sizes come from the data so that Lean's kernel never tries to evaluate a loop.
def sizes(i: Nat) -> Nat: ...
m = sizes(0)  # 15
full = sizes(1)  # 265
small = sizes(2)
longest = sizes(3)  # 2280

# ---- The layout. A row is an angular function (k, j), and holds the coefficients of the radial functions n < length(k, j). ----
def rowk(r: Nat) -> Nat: ...
def rowj(r: Nat) -> Nat: ...
def rowstep(r: Nat) -> Nat: ...
def plane(u: Nat, r: Nat) -> Nat: ...
def shellplane(u: Nat, d: Nat) -> Nat: ...
def shelllength(d: Nat) -> Nat: ...
def logbound(k: Nat, j: Nat) -> Nat: ...

@table(25537)
def rowlength(r: Nat) -> Nat:
    return (0 if r == 0 else rowlength(r - 1)) + (rowstep(r) // 2 if rowstep(r) % 2 == 0 else 0) - (rowstep(r) // 2 if rowstep(r) % 2 == 1 else 0)
def key(k: Nat, j: Nat) -> Nat:
    return (j + 2 * k) * 1024 + k

def findrow(x: Nat, low: Nat, span: Nat) -> Nat:
    return low if span < 2 else findrow(x, low + span // 2, span - span // 2) if x <= key(rowk(low + span // 2), rowj(low + span // 2)) else findrow(x, low, span // 2)

@table(269, 277)
def rowid(k: Nat, j: Nat) -> Nat:
    r = findrow(key(k, j), 0, sizes(4))
    return r if rowk(r) == k and rowj(r) == j else 25536
@table(269, 277)
def length(k: Nat, j: Nat) -> Nat:
    return rowlength(rowid(k, j))
def neighbour(k: Nat, j: Nat, e: Nat) -> Nat:
    return rowid(k + 1 - e // 7, j + 1 + 2 * (e // 7) - e % 7) if e // 7 <= k + 1 and e % 7 <= j + 1 + 2 * (e // 7) else 25536
def farthest(k: Nat, j: Nat, e: Nat) -> Nat:
    return 0 if e == 0 else max(farthest(k, j, e - 1), length(k + 1 - (e - 1) // 7, j + 1 + 2 * ((e - 1) // 7) - (e - 1) % 7))
@table(267, 271)
def reach(k: Nat, j: Nat) -> Nat:
    return farthest(k, j, 21)
# The number of 56-bit words in the numbers near position n of a row, or of a shell of rows with equal j + 2k.
@table(3268736)
def wordtable(i: Nat) -> Nat:
    return 1 + sum((1 if i % 128 < plane(u, i // 128) else 0) for u in range(11))
def words(r: Nat, n: Nat) -> Nat:
    return wordtable(r * 128 + n // 32)
@table(455, 128)
def shellwords(d: Nat, c: Nat) -> Nat:
    return 1 + sum((1 if c < shellplane(u, d) else 0) for u in range(12))

# trim(x, b) is x. It only makes Arb drop digits that aren't needed.
def trim(x: Real, b: Real) -> Real:
    return x + b - b
@table(64)
def coarse(u: Nat) -> Real:
    return real(2) ** (1951 - 56 * u)
def cutA(k: Nat, j: Nat) -> Real:
    return coarse(words(rowid(k, j), 0) + max(5, words(rowid(k, j), 0)))
def cutR(n: Nat) -> Real:
    return coarse(shellwords(0, n // 32) + max(5, shellwords(0, n // 32) - 1))
def level(k: Nat, j: Nat, n: Nat) -> Nat:
    return words(rowid(k, j), n + 96)

# ---- The angular matrices, from the qd table of the weight 1 / sqrt(1 - p^2) on (0, 1). ----
@table(1474)
def wallis(n: Nat) -> Real:
    return pi / 2 if n == 0 else 1 if n == 1 else (real(n) - 1) / n * wallis(n - 2)
@table(1474, 550)
def qd(s: Nat, i: Nat) -> Real:
    return 0 if i == 0 else 0 if s < i else wallis(s) / wallis(s - 1) if i == 1 else qd(s, i - 1) + qd(s - 1, i - 2) - qd(s - 1, i - 1) if i % 2 == 0 else qd(s, i - 1) * qd(s - 1, i - 2) / qd(s - 1, i - 1)
def qa(j: Nat, b: Nat) -> Real:
    return qd(2 * j + 1 + b, 2 * j + 1)
def ea(j: Nat, b: Nat) -> Real:
    return qd(2 * j + b, 2 * j)
@table(229, 273, 3)
def Pm(k: Nat, j: Nat, o: Nat) -> Real:
    return ea(j, 4 * k) * qa(j - 1, 4 * k) if o == 0 else qa(j, 4 * k) + ea(j, 4 * k) if o == 1 else 1
@table(229, 273)
def second(k: Nat, j: Nat) -> Real:
    return -sum(Pm(k, i, 1) for i in range(j))
@table(229, 272, 3)
def Km(k: Nat, j: Nat, o: Nat) -> Real:
    a = real(j) + 2 * real(k)
    return -(a * (a - 1) * Pm(k, j, 0)) if o == 0 else a * ((a + 1) * second(k, j + 1) - (a - 1) * second(k, j)) if o == 1 else -(a * (a + 1))
@table(229, 273)
def ha(k: Nat, j: Nat) -> Real:
    return wallis(4 * k) / (pi / 2) / (real(1) if k == 0 else 2) if j == 0 else ha(k, j - 1) * Pm(k, j, 0)
@table(229, 273)
def na(k: Nat, j: Nat) -> Real:
    return sqrt(ha(k, j))
def Vstep(i: Nat, k: Nat, dk: Nat, j: Nat, u: Nat) -> Real:
    return (ea(j, 4 * k + i) if i < 2 * dk else qa(j, 4 * k + 4 * dk - (i + 1))) if u == 0 else 1
def Vchain(i: Nat, k: Nat, dk: Nat, j: Nat, o: Nat) -> Real:
    return 1 if i == 0 else sum((Vchain(i - 1, k, dk, j, o - u) * Vstep(i - 1, k, dk, j + (o - u) - min(i - 1, 2 * dk), u) if u <= o and o - u < i and min(i - 1, 2 * dk) <= j + (o - u) else 0) for u in range(2))
@table(228, 3, 266, 5)
def Vm(k: Nat, dk: Nat, j: Nat, o: Nat) -> Real:
    return (1 / 2 if dk == 1 or k == 0 else 1 / 4) * Vchain(4, k, dk, j, o)
def VK(k: Nat, dk: Nat, j: Nat, o: Nat) -> Real:
    return sum((Km(k, j, o - u) * Vm(k, dk, j + (o - u) - 1, u) if u <= o and o - u < 3 and 1 <= j + (o - u) else 0) for u in range(5))
def VP(k: Nat, dk: Nat, j: Nat, o: Nat) -> Real:
    return sum((Pm(k, j, o - u) * Vm(k, dk, j + (o - u) - 1, u) if u <= o and o - u < 3 and 1 <= j + (o - u) else 0) for u in range(5))
def KV(k: Nat, dk: Nat, j: Nat, o: Nat) -> Real:
    return sum((Vm(k, dk, j, o - u) * Km(k + dk - 1, j + (o - u) - 2 * dk, u) if u <= o and o - u < 5 and 2 * dk <= j + (o - u) else 0) for u in range(3))
def across(t: Nat, k: Nat, dk: Nat, j: Nat, o: Nat) -> Real:
    return -1 * VK(k, dk, j, o) if t == 0 else 1 / 2 * KV(k, dk, j, o) + -1 / 2 * VK(k, dk, j, o) if t == 1 else -repulsion * smax * (Vm(k, dk, j, o - 1) if 1 <= o and o - 1 < 5 else 0) if t == 2 else VP(k, dk, j, o)
def within(t: Nat, k: Nat, j: Nat, o: Nat) -> Real:
    return -1 * Km(k, j, o) if t == 0 else 0 if t == 1 else -4 * charge * smax * Pm(k, j, o) + repulsion * smax * (real(1) if o == 1 else 0) if t == 2 else -1 * Pm(k, j, o)
def Araw(t: Nat, k: Nat, dk: Nat, j: Nat, o: Nat) -> Real:
    return across(t, k, dk, j, o) + ((within(t, k, j, o - 2) if 2 <= o and o - 2 < 3 else 0) if dk == 1 else 0)
@table(4, 228, 3, 265, 7)
def Am(t: Nat, k: Nat, dk: Nat, j: Nat, o: Nat) -> Real:
    return trim(Araw(t, k, dk, j, o) * na(k + dk - 1, j + o - (1 + 2 * dk)) / na(k, j), cutA(k, j)) if 0 < length(k, j) else 0

# ---- The radial matrices, for Jacobi polynomials with the weights x^a (1 - x)^(2m - 1). ----
def qr(n: Nat, a: Nat) -> Real:
    c = real(2 * m - 1)
    return (real(n) + a + 1) * (real(n) + a + c + 1) / ((2 * real(n) + a + c + 1) * (2 * real(n) + a + c + 2))
def er(n: Nat, a: Nat) -> Real:
    c = real(2 * m - 1)
    return real(n) * (n + c) / ((2 * real(n) + a + c) * (2 * real(n) + a + c + 1))
@table(2344, 3)
def Xm(n: Nat, o: Nat) -> Real:
    return er(n, 0) * qr(n - 1, 0) if o == 0 else qr(n, 0) + er(n, 0) if o == 1 else 1
@table(2344, 3)
def Tm(n: Nat, o: Nat) -> Real:
    return (real(1) if o == 1 else 0) + -1 * Xm(n, o)
@table(2344)
def hr(n: Nat) -> Real:
    return 1 if n == 0 else hr(n - 1) * Xm(n, 0)
@table(2344)
def nr(n: Nat) -> Real:
    return sqrt(hr(n))
@table(2280)
def ns(n: Nat) -> Real:
    return sqrt(hr(n) * qr(n, 0) * qr(n, 1) * qr(n, 2))
def Rstep(t: Nat, a: Nat, n: Nat, u: Nat) -> Real:
    return (qr(n, a) if u == 0 else 1) if t == 0 else -(real(n) + real(2 * m - 1) + 1) * qr(n, a) / m if u == 0 else (real(n) + a + 1) / m
def R1(t: Nat, n: Nat, o: Nat) -> Real:
    return sum((Rstep(t, 2, n, o - u) * Rstep(t - 1, 1, n + (o - u) - 0, u) if u <= o and o - u < 2 and 0 <= n + (o - u) else 0) for u in range(2))
@table(3, 2280, 4)
def R2(t: Nat, n: Nat, o: Nat) -> Real:
    return sum((R1(t, n, o - u) * Rstep(0, 0, n + (o - u) - 0, u) if u <= o and o - u < 3 and 0 <= n + (o - u) else 0) for u in range(2))
@table(31, 2280, 64)
def Sm(i: Nat, n: Nat, o: Nat) -> Real:
    return (R2(0, n, o) if o < 4 else 0) if i == 0 else sum((Sm(i - 1, n, o - u) * Tm(n + (o - u) - (i - 1), u) if u <= o and o - u < 2 * (i - 1) + 4 and i - 1 <= n + (o - u) else 0) for u in range(3))
def half(t: Nat) -> Nat:
    return (t - 1) * m
def Dm(n: Nat, o: Nat) -> Real:
    return R2(2, n, o) + 2 * R2(1, n, o)
def Rraw(z: Nat, t: Nat, n: Nat, o: Nat) -> Real:
    return (R2(t, n, o) if o < 4 else 0) if t < 2 else Sm(m, n, o) if t == 2 else (Dm(n, o - 2 * m) if 2 * m <= o and o - 2 * m < 4 else 0) + (energy + z) * smax ** 2 * Sm(2 * m, n, o)
@table(2, 4, 2280, 64)
def Rm(z: Nat, t: Nat, n: Nat, o: Nat) -> Real:
    return trim(Rraw(z, t, n, o) * nr(n + o - half(t)) / ns(n), cutR(n))

# ---- Unpacking. The proof uses only that `coefficient` is some function. ----
# The coefficients are integers of up to 607 bits, but data.npz has only about 8 bits for each. Row (k + 1, j + 1) of
# Schroedinger's equation predicts row (k, j) from rows of higher degree, by a banded solve, and the data correct the prediction.
# This must round, so it uses long numbers made of Nats. An entry e stands for the word e % 2^56 - 2^55 and the carry e // 2^56 - 64.
def stream(i: Nat) -> Nat: ...
def cumulative(c: Nat, u: Nat) -> Nat: ...
def spread(r: Nat) -> Nat: ...
def kind(r: Nat) -> Nat: ...
def weight(c: Nat, e: Nat) -> Nat: ...
def pinlength(r: Nat) -> Nat: ...
def pinbytes(i: Nat) -> Nat: ...

@table(25537)
def firstcoefficient(r: Nat) -> Nat:
    return 0 if r == 0 else firstcoefficient(r - 1) + rowlength(r - 1)
@table(25537)
def firstpin(r: Nat) -> Nat:
    return 0 if r == 0 else firstpin(r - 1) + pinlength(r - 1)
@table(510720)
def source(i: Nat) -> Nat:
    return neighbour(rowk(i // 20) + 1, rowj(i // 20) + 1, i % 20)

def findcoefficient(x: Nat, low: Nat, span: Nat) -> Nat:
    return low if span < 2 else findcoefficient(x, low + span // 2, span - span // 2) if firstcoefficient(low + span // 2) <= x else findcoefficient(x, low, span // 2)

@table(firstcoefficient(25536))
def rowof(i: Nat) -> Nat:
    return findcoefficient(i, 0, sizes(4))
@table(8, 32768)
def symbol(c: Nat, x: Nat) -> Nat:
    return sum((1 if cumulative(c, u + 1) <= x else 0) for u in range(128))
def modulus(r: Nat) -> Nat:
    return 2 ** (spread(r) // 8)
# The states of an rANS decoder, two for each coefficient, above the position in the stream.
def refill(x: Nat, p: Nat) -> Nat:
    return (x * 65536 + stream(p)) * 16777216 + p + 1 if x < 16777216 else x * 16777216 + p
def advance(old: Nat, r: Nat, odd: Nat) -> Nat:
    x = old // 16777216
    c = spread(r) % 8
    u = symbol(c, x % 32768)
    return refill(x // modulus(r) if odd == 1 else (cumulative(c, u + 1) - cumulative(c, u)) * (x // 32768) + x % 32768 - cumulative(c, u), old % 16777216)
@table(2 * firstcoefficient(25536))
def state(i: Nat) -> Nat:
    return ((stream(0) * 65536 + stream(1)) * 65536 + stream(2)) * 16777216 + 3 if i == 0 else advance(state(i - 1), rowof((i - 1) // 2), (i - 1) % 2)
# Roughly the error of the prediction, plus 2^30. It is itself partly predicted from the errors in 20 neighbouring rows, and the last 16 in this row.
@table(firstcoefficient(25536))
def miss(i: Nat) -> Nat:
    r = rowof(i)
    n = i - firstcoefficient(r)
    def get(x: Nat) -> Nat:
        return miss(x) if x < i else 0
    def part(e: Nat, w: Nat) -> Nat:
        other = source(20 * r + e) if e < 20 else r
        x = get(firstcoefficient(other) + n - (e - 19)) if n < rowlength(other) and e - 19 <= n else 1073741824
        return w * x + 8796093022208 - (w * 1073741824 + x * 4096)
    guess = sum(part(6 * g + o, weight(kind(r), 6 * g + o)) for g in range(6) for o in range(6)) // 1024 - 153545080832
    return guess + symbol(spread(r) % 8, state(2 * i) // 16777216 % 32768) * (modulus(r) - 1) - 64 * (modulus(r) - 1)

# The entries of the matrices, cut into words. The first word of such a factor has 61 bits, and covers the range from -16 to 16.
def angularentry(r: Nat, t: Nat, e: Nat) -> Real:
    other = source(20 * r + e)
    d = rowj(r) + 2 * rowk(r)
    def entry(u: Nat) -> Real:
        return Am(u, rowk(other), e // 7, rowj(other), e % 7)
    return (entry(0) - d * (d + 1) * entry(3) if t == 0 else 256 * (entry(1) + (2 * d + 3) * entry(3)) if t == 1 else entry(2) if t == 2 else -entry(3)) / Am(3, rowk(r), 2, rowj(r), 6) / 72057594037927936
def radialentry(n: Nat, o: Nat, t: Nat) -> Real:
    return Rm(0, 0, n, o - 30) if t == 0 else Rm(0, 1, n, o - 30) / 256 if t == 1 else Rm(0, 3, n, o) / 1048576 if t == 2 else Rm(0, 2, n, o - 15)
def angularwords(r: Nat, t: Nat, e: Nat) -> Nat:
    return 0 if e == 20 or (t < 3 and e % 7 == 6) or (t == 2 and e % 7 == 0) or source(20 * r + e) == 25536 else words(r, 96) + 1
def radialwords(n: Nat, o: Nat, t: Nat) -> Nat:
    w = 0 if t < 2 else 30 if t == 2 else 15
    return shellwords(0, (n - 30) // 32) + 1 if 30 <= o + w and o < 34 + w else 0
@table(2728704)
def needed(i: Nat) -> Nat:
    return angularwords(i // 84, i // 21 % 4, i % 21) if i < 2145024 else radialwords((i - 2145024) // 256, (i - 2145024) // 4 % 64, i % 4)
def floor(x: Real, low: Nat, step: Nat) -> Nat:
    return low if step == 0 else floor(x, low if x < low + step else low + step, step // 2)
offset = 1152921504606846976 + 36028797018963968 / 72057594037927935
def left0(i: Nat) -> Real:
    return trim((angularentry(i // 84, i // 21 % 4, i % 21) if i < 2145024 else radialentry((i - 2145024) // 256, (i - 2145024) // 4 % 64, i % 4)) * 72057594037927936 + offset, coarse(needed(i) + 1))
@table(2728704)
def word0(i: Nat) -> Nat:
    return floor(left0(i), 0, 1152921504606846976) if 0 < needed(i) else 1152921504606846976

def left1(i: Nat) -> Real:
    return (left0(i) - word0(i)) * 72057594037927936
# Left out here: 76 repetitive lines, which define word1, left2, word2, left3, word3, left4, word4, left5, word5, left6, word6, left7 and more.

def constant(i: Nat, u: Nat) -> Nat:
    return 0 if 2728704 <= i else word0(i) if u == 0 else word1(i) if u == 1 else word2(i) if u == 2 else word3(i) if u == 3 else word4(i) if u == 4 else word5(i) if u == 5 else word6(i) if u == 6 else word7(i) if u == 7 else word8(i) if u == 8 else word9(i) if u == 9 else word10(i) if u == 10 else word11(i) if u == 11 else word12(i) if u == 12 else word13(i) if u == 13 else 0

# The low word of x a plus the high word of x b, and the high word of x times a first word, each plus a constant.
def pair(x: Nat, a: Nat, b: Nat) -> Nat:
    x0 = x % 268435456
    x1 = x // 268435456 % 268435456
    a0 = a % 268435456
    a1 = a // 268435456 % 268435456
    b0 = b % 268435456
    b1 = b // 268435456 % 268435456
    low = (x0 * a0 + (x0 * (a1 + 134217728) + (x1 + 134217728) * a0 + 134217728) % 268435456 * 268435456) % 72057594037927936
    return low + x1 * b1 + 134217728 * (536870912 - (x1 + b1)) + (x0 * b0 // 268435456 + x0 * b1 + x1 * b0 + 134217728 * (536870913 - (x0 + b0))) // 268435456
def leading(x: Nat, b: Nat) -> Nat:
    x0 = x % 268435456
    x1 = x // 268435456 % 268435456
    b0 = b % 268435456
    b1 = b // 268435456 % 8589934592
    middle = x0 * b0 // 268435456 + x0 * b1 + x1 * b0 + 2305843009347911680 - (4429185024 * x0 + 134217728 * b0)
    return x1 * b1 + middle // 268435456 + 1170935894526394368 - (4429185024 * x1 + 134217728 * b1)
def plus(x: Nat, y: Nat) -> Nat:
    return x + y - 4611686018427387904

# The LU factors of each shell's banded matrix, after the constants. Row n holds three integer weights, then L D and -L in turn,
# then D U, then Newton's iteration for -1 / D, and then -U backwards.
@table(456)
def firstfactor(d: Nat) -> Nat:
    return 40930560 if d == 0 else firstfactor(d - 1) + (shelllength(d - 1) * 141 * (shellwords(d - 1, 0) + 1) + 63) // 64 * 64

def findshell(x: Nat, low: Nat, span: Nat) -> Nat:
    return low if span < 2 else findshell(x, low + span // 2, span - span // 2) if firstfactor(low + span // 2) <= x else findshell(x, low, span // 2)

@table(firstfactor(455) // 64)
def shellof(i: Nat) -> Nat:
    return findshell(64 * i, 0, sizes(5))
def guessinverse(whole: Nat, fraction: Nat) -> Nat:
    z = (whole % 72057594037927936 + 16777216 - 36028797018963968) * 1048576 + fraction % 72057594037927936 // 68719476736 - 524288
    return 1188950301625810944 + 9223372036854775808 // (17592186044416 - z) * 8192 if z < 17592186044416 else 1188950301625810944 - 9223372036854775808 // (z - 17592186044416) * 8192
@table(firstfactor(455))
def factors(i: Nat) -> Nat:
    def get(x: Nat) -> Nat:
        return factors(x) if x < i else 0
    def mat(x: Nat) -> Nat:
        return get(x)
    def rest14(x: Nat, a: Nat, count: Nat, above: Nat) -> Nat:
        return 0
    def rest13(x: Nat, a: Nat, count: Nat, above: Nat) -> Nat:
        word = mat(a - 14)
        return pair(get(x + 13), above, word) + (rest14(x, a, count, word) if 14 < count else 0)
    def rest12(x: Nat, a: Nat, count: Nat, above: Nat) -> Nat:
        word = mat(a - 13)
        return pair(get(x + 12), above, word) + (rest13(x, a, count, word) if 13 < count else 0)
    def rest11(x: Nat, a: Nat, count: Nat, above: Nat) -> Nat:
        word = mat(a - 12)
        return pair(get(x + 11), above, word) + (rest12(x, a, count, word) if 12 < count else 0)
    def rest10(x: Nat, a: Nat, count: Nat, above: Nat) -> Nat:
        word = mat(a - 11)
        return pair(get(x + 10), above, word) + (rest11(x, a, count, word) if 11 < count else 0)
    … (26 more lines like those above)
        return pair(get(x + 1), above, word) + (rest2(x, a, count, word) if 2 < count else 0)
    def line(x: Nat, a: Nat, count: Nat) -> Nat:
        word = mat(a)
        return leading(get(x), word) + (rest1(x, a, count, word) if 1 < count else 0) + 666532745119268864 - count * 90071992815845376
    def seven(x: Nat, dx: Nat, a: Nat, da: Nat, terms: Nat, count: Nat) -> Nat:
        return sum(line(x + o * dx, a + o * da, count) for o in range(terms % 8)) + 2305843009213693952 - terms * 1152921504606846976
    def dot(x: Nat, dx: Nat, a: Nat, da: Nat, terms: Nat, count: Nat) -> Nat:
        groups = 0 if count == 0 else (terms + 6) // 7
        return sum(seven(x + 7 * g * dx, dx, a + 7 * g * da, da, min(7, terms - 7 * g), count) for g in range(groups % 8)) + (2 - groups) * 2305843009213693952 - (groups - 2) * 2305843009213693952
    def compute(d: Nat, s: Nat, n: Nat, slot: Nat, c: Nat) -> Nat:
        row = i - c - slot * s
        count = s - c
        def times(x: Nat, a: Nat) -> Nat:
            return line(row + x * s + c, a + s - 1, count) + 3458764513820540928
        def carried(x: Nat) -> Nat:
            return x + 36028797018963968 + (64 if c == 0 else get(i - 1) // 72057594037927936) - 64
        def packed(x: Nat) -> Nat:
            return (carried(x) % 72057594037927936 + 16 - 36028797018963968) * 72057594037927936 + get(i - 1) % 72057594037927936 if count == 1 else carried(x)
        def eliminate(o: Nat) -> Nat:
            j = n + o - 33
            k = max(n - 33, j - 30)
            return 4647714815446351872 if n + o < 33 else (4647714815446286336 if j == 0 and count == 1 else 4647714815446351872) if n == 0 else 4647714815446351872 if 2280 <= j else carried(plus(
                dot(row + c, s, (2145025 + (j * 64 + 63 - o) * 4) * 15 - 1, 15, 3, count),
                dot(row + c + (69 + j - k) * s - (n - k) * 141 * s, 140 * s, row + (5 + 2 * (k + 33 - n)) * s - 1, 2 * s, min(n, j) - k, count)))
        return ((4647714815446351872 if 1 < count else 4647714815446351872 + d * (d + 1) if slot == 0 else 4647714815446351872 - 256 * (2 * d + 3) if slot == 1 else 4647714815447400448) if slot < 3
            else eliminate((slot - 3) // 2 if slot < 69 else slot - 36) if slot < 100 and (69 <= slot or slot % 2 == 1)
            else (guessinverse(get(row + 70 * s - 1), get(row + 70 * s - 2)) if count == 1 else 4647714815446351872) if slot == 100
            else carried(times(69, row + (slot - 1) * s) + (2 if count == 1 else 0)) if 100 < slot and slot < 111 and (slot - 100) % 2 == 1
            else packed((4611686018427387904 if n + slot // 2 < 35 else times(slot - 1, row + 110 * s - (35 - slot // 2) * 141 * s)) if slot < 69
                else times(slot - 1, row + (slot - 2) * s) if slot < 111 else times(210 - slot, row + 110 * s)))
    def locate(d: Nat) -> Nat:
        s = shellwords(d, 0) + 1
        place = i - firstfactor(d)
        n = place // s // 141
        return compute(d, s, n, place // s % 141, place % s) if n < shelllength(d) and s <= place % s + shellwords(d, n // 32) + 1 else 4647714815446351872
    return constant(i // 15, 13 - i % 15) + (36028797018963968 if i % 15 == 14 else 0) if i < 40930560 else locate(shellof(i // 64))

# Each row holds three sums over its neighbours, the forward sweep, the backward sweep in reverse order, and its coefficients.
@table(25536)
def solvelength(r: Nat) -> Nat:
    return reach(rowk(r) + 1, rowj(r) + 1)
@table(25537)
def firstword(r: Nat) -> Nat:
    return 0 if r == 0 else firstword(r - 1) + (5 * solvelength(r - 1) * words(r - 1, 0) + rowlength(r - 1) * (words(r - 1, 96) + 1) + 63) // 64 * 64

def findowner(x: Nat, low: Nat, span: Nat) -> Nat:
    return low if span < 2 else findowner(x, low + span // 2, span - span // 2) if firstword(low + span // 2) <= x else findowner(x, low, span // 2)

@table(firstword(25536) // 64)
def owner(i: Nat) -> Nat:
    return findowner(64 * i, 0, sizes(4))
def result(r: Nat) -> Nat:
    return firstword(r) + 5 * solvelength(r) * words(r, 0)
@table(510720)
def sourceinfo(i: Nat) -> Nat:
    return 0 if source(i) == 25536 else (result(source(i)) * 16 + words(source(i), 96) + 1) * 4096 + rowlength(source(i))
def pin(r: Nat, c: Nat) -> Nat:
    return sum((pinbytes(firstpin(r) + 7 * c + u - 5) if 5 <= 7 * c + u and 7 * c + u < pinlength(r) + 5 else 128) * 256 ** u for u in range(7)) + 4575515932008349568
def corrected(x: Nat, r: Nat, i: Nat) -> Nat:
    period = modulus(r) * 65536
    near = x + miss(i) * 65536 - 70368744177664
    return near + (state(2 * i + 1) // 16777216 % modulus(r) * 65536 + period + period // 2 - near % period) % period - period // 2
@table(firstword(25536))
def march(i: Nat) -> Nat:
    def get(x: Nat) -> Nat:
        return march(x) if x < i else 0
    def mat(x: Nat) -> Nat:
        return factors(x)
    def rest14(x: Nat, a: Nat, count: Nat, above: Nat) -> Nat:
        return 0
    def rest13(x: Nat, a: Nat, count: Nat, above: Nat) -> Nat:
        word = mat(a - 14)
        return pair(get(x + 13), above, word) + (rest14(x, a, count, word) if 14 < count else 0)
    def rest12(x: Nat, a: Nat, count: Nat, above: Nat) -> Nat:
        word = mat(a - 13)
        return pair(get(x + 12), above, word) + (rest13(x, a, count, word) if 13 < count else 0)
    def rest11(x: Nat, a: Nat, count: Nat, above: Nat) -> Nat:
        word = mat(a - 12)
        return pair(get(x + 11), above, word) + (rest12(x, a, count, word) if 12 < count else 0)
    def rest10(x: Nat, a: Nat, count: Nat, above: Nat) -> Nat:
        word = mat(a - 11)
        return pair(get(x + 10), above, word) + (rest11(x, a, count, word) if 11 < count else 0)
    … (26 more lines like those above)
        return pair(get(x + 1), above, word) + (rest2(x, a, count, word) if 2 < count else 0)
    def line(x: Nat, a: Nat, count: Nat) -> Nat:
        word = mat(a)
        return leading(get(x), word) + (rest1(x, a, count, word) if 1 < count else 0) + 666532745119268864 - count * 90071992815845376
    def seven(x: Nat, dx: Nat, a: Nat, da: Nat, terms: Nat, count: Nat) -> Nat:
        return sum(line(x + o * dx, a + o * da, count) for o in range(terms % 8)) + 2305843009213693952 - terms * 1152921504606846976
    def dot(x: Nat, dx: Nat, a: Nat, da: Nat, terms: Nat, count: Nat) -> Nat:
        groups = 0 if count == 0 else (terms + 6) // 7
        return sum(seven(x + 7 * g * dx, dx, a + 7 * g * da, da, min(7, terms - 7 * g), count) for g in range(groups % 8)) + (2 - groups) * 2305843009213693952 - (groups - 2) * 2305843009213693952
    r = owner(i // 64)
    start = firstword(r)
    s = words(r, 0)
    size = solvelength(r)
    def carried(x: Nat, c: Nat) -> Nat:
        return x + 36028797018963968 + (64 if c == 0 else get(i - 1) // 72057594037927936) - 64
    def angular(t: Nat, n: Nat, c: Nat) -> Nat:
        most = words(r, n + 96) + 1
        skip = 1 if t == 2 else 0
        def one(e: Nat) -> Nat:
            info = sourceinfo(20 * r + e)
            count = min(most, info // 4096 % 16) - c
            return line(info // 65536 + n * (info // 4096 % 16) + c, (84 * r + 21 * t + e + 1) * 15 - 1, count) if n < info % 4096 and 0 < count else 1152921504606846976
        def group(e: Nat, terms: Nat) -> Nat:
            return sum(one(e + o) for o in range(terms % 8)) - (terms - 2) * 1152921504606846976
        return sum(group(7 * g + skip, 7 if t == 3 and g < 2 else 6 - skip) for g in range(3)) - 2305843009213693952
    def sweep(stage: Nat, n: Nat, c: Nat) -> Nat:
        d = rowj(r) + 2 * rowk(r)
        f = shellwords(d, 0) + 1
        row = firstfactor(d) + n * 141 * f
        middle = words(r, n + 16) - c
        before = min(n, 33)
        after = min(size - 1 - n, 30)
        def radial(t: Nat, which: Nat, w: Nat, count: Nat) -> Nat:
            low = n - (w + 3)
            return dot(start + (t * size + low) * s + c, s, (2145025 + (low * 63 + n + 30) * 4 + which) * 15 - 1, 3780, min(size, n + w + 1) - low, count)
        return (plus(line(start + (3 * size + n) * s + c, row + 111 * f - 1, middle) + 3458764513820540928, dot(i - after * s, s, row + (142 - after) * f - 1, f, after, words(r, n + 64) - c)) if stage == 4
            else pin(r, c) if n == 0
            else plus(plus(radial(0, 0, 0, words(r, n) - c), radial(1, 1, 0, words(r, n) - c)), plus(radial(2, 3, 15, middle), dot(i - before * s, s, row + (71 - 2 * before) * f - 1, 2 * f, before, middle))))
    def work(stage: Nat, p: Nat, c: Nat) -> Nat:
        n = size - 1 - p if stage == 4 else p
        return 4647714815446351872 if words(r, n + (0 if stage < 2 else 16 if stage < 4 else 64)) <= c else carried(angular(stage, n, c) if stage < 3 else sweep(stage, n, c), c)
    def finish(n: Nat, c: Nat) -> Nat:
        x = angular(3, n, c) + get(start + (5 * size - 1 - n) * s + c) % 72057594037927936 - 36028797018963968
        return carried(corrected(x, r, firstcoefficient(r) + n) if c == 0 else x, c)
    def last(place: Nat, stride: Nat) -> Nat:
        n = place // stride
        return finish(n, place % stride - 1) if n < rowlength(r) and 0 < place % stride and place % stride <= words(r, n + 96) else 4647714815446351872
    return work((i - start) // s // size, (i - start) // s % size, (i - start) % s) if i < start + 5 * size * s else last(i - start - 5 * size * s, words(r, 96) + 1)

@table(16)
def place56(c: Nat) -> Real:
    return real(2) ** (56 * c) / 65536
@table(firstcoefficient(25536))
def unpacked(i: Nat) -> Real:
    r = rowof(i)
    n = i - firstcoefficient(r)
    return sum((real(march(result(r) + n * (words(r, 96) + 1) + 1 + c) % 72057594037927936) - 36028797018963968) * place56(c) for c in range(words(r, n + 96)))
def coefficient(k: Nat, j: Nat, n: Nat) -> Real:
    return unpacked(firstcoefficient(rowid(k, j)) + n)

# ---- The facts. The trial function phi(cut) keeps the rows with k, j < cut. ----
limit = real(2) ** 1314
def bound(k: Nat, j: Nat) -> Real:
    return 1.25 ** logbound(k, j)

@table(13, 2, 4, 2280, 64)
def Rshort(u: Nat, z: Nat, t: Nat, n: Nat, o: Nat) -> Real:
    return trim(Rm(z, t, n, o), coarse(2 * u if u <= shellwords(0, (n - 64) // 32) else 0))

# Row (k, j)'s share of <phi(c1), (H - energy - z) phi(c2)>. It is huge unless the row's share of the squared residual is at most `most`.
def share(z: Nat, c1: Nat, c2: Nat, k: Nat, j: Nat, most: Real) -> Real:
    size = reach(k, j)
    @table(size, 3, 7)
    def x(n: Nat, dk: Nat, o: Nat) -> Real:
        return coefficient(k + 1 - dk, j + (1 + 2 * dk) - o, n) if k + 1 - dk < c2 and j + (1 + 2 * dk) - o < c2 and n < length(k + 1 - dk, j + (1 + 2 * dk) - o) else 0
    @table(level(k, j, 0) + 1, 4, 3, 7)
    def a(u: Nat, t: Nat, dk: Nat, o: Nat) -> Real:
        return trim(Am(t, k + 1 - dk, dk, j + (1 + 2 * dk) - o, o), coarse(2 * u)) if dk <= k + 1 and o <= j + (1 + 2 * dk) and 0 < length(k + 1 - dk, j + (1 + 2 * dk) - o) else 0
    @table(4, size)
    def y(t: Nat, n: Nat) -> Real:
        u = level(k, j, n)
        return trim(sum(x(n, dk, o) * a(u, t, dk, o) for dk in range(3) for o in range(7)), coarse(u))
    @table(size + 2 * m + 3)
    def r(n: Nat) -> Real:
        u = level(k, j, n)
        return sum((y(t, n + half(t) - o) * Rshort(u, z, t, n + half(t) - o, o) if o <= n + half(t) and n + half(t) - o < size else 0) for t in range(4) for o in range(2 * half(t) + 4))
    def f(n: Nat) -> Real:
        return sum((coefficient(k, j, n - o) * Rm(z, 0, n - o, o) if o <= n and k < c1 and j < c1 and n - o < length(k, j) else 0) for o in range(4))
    value = sum(f(n) * r(n) for n in range(size + 2 * m + 3))
    return value if sum(r(n) * r(n) for n in range(size + 2 * m + 3)) <= most and -limit <= value else ((c2 + 1) * (c2 + 5)) * limit
def total(z: Nat, c1: Nat, c2: Nat, slack: Real) -> Real:
    @table(c2 + 1, c2 + 5)
    def part(k: Nat, j: Nat) -> Real:
        return share(z, c1, c2, k, j, bound(k, j) + slack)
    return sum(part(k, j) for k in range(c2 + 1) for j in range(c2 + 5))

cross0 = total(0, full, small, limit)
cross1 = total(1, full, small, limit)
own0 = total(0, small, small, limit)
own1 = total(1, small, small, limit)
mean = total(0, full, full, 0)
norm = 2 * (cross0 - cross1) - (own0 - own1)
residual = sum(bound(k, j) for k in range(full + 1) for j in range(full + 5))

assert 0 < m and 0 < smax and 0 < limit and small <= full
assert all(reach(k, j) <= longest and all(length(k + 1 - dk, j + (1 + 2 * dk) - o) <= reach(k, j) for dk in range(3) for o in range(7)) for k in range(full + 1) for j in range(full + 5))
assert mean < limit and cross0 < limit and cross1 < limit and own0 < limit and own1 < limit
assert 0 < eps and 0 < kappa and kappa < 1 and energy + eps <= -(2 + 2 / 9 * theta) * charge ** 2 / kappa
assert show(residual / ((1 - kappa) / 8)) - show(mean) <= show(eps / 2 * norm) and mean < eps * norm
```

The certificate's arrays, by value or by size: exponent: 6 × 7 × 7; critical = 1.272216796875; degrees = [5, 6, 16]; sizes = [15, 265, 6, 2280, 25536, 455]; rowk: 25536; rowj: 25536; rowstep: 25537; plane: 11 × 25537; shellplane: 12 × 455; shelllength: 455; logbound: 266 × 270; stream: 9569790; cumulative: 8 × 129; spread: 25536; kind: 25536; weight: 48 × 36; pinlength: 25536; pinbytes: 624514.

The calls to `show` printed:

```text
[288117822912265259.8808102 +/- 30.8]
[424658047612852252.4625791 +/- 1.18e-8]
[151717981445212463.9706149 +/- 1.24e-8]
```

## Proof

Comments that start with `-->` or `/->` are Lean's own output: what is new in the first goal and its hypotheses before the next tactic, apart from very long entries. In them, … is a subterm that hasn't changed since that goal or hypothesis was last shown.

```lean
set_option exponentiation.threshold 2000

/-! ## The gap above the ground state, without the repulsion -/
noncomputable section
namespace DM
open MeasureTheory Real Set

/-- `f` is integrable, with integral `I`. -/
def HasInt {α : Type*} [MeasureSpace α] (f : α → ℝ) (I : ℝ) : Prop := Integrable f ∧ ∫ x, f x = I

section
variable {α : Type*} [MeasureSpace α] {f g : α → ℝ} {I J : ℝ}
lemma hasInt (h : Integrable f) : HasInt f (∫ x, f x) := ⟨h, rfl⟩
lemma HasInt.add (h : HasInt f I) (k : HasInt g J) : HasInt (fun x => f x + g x) (I + J) :=
  ⟨h.1.add k.1, by rw [integral_add h.1 k.1, h.2, k.2]⟩
lemma HasInt.mul (h : HasInt f I) (c : ℝ) : HasInt (fun x => c * f x) (c * I) :=
  ⟨h.1.const_mul c, by rw [integral_const_mul, h.2]⟩
lemma HasInt.ae (h : HasInt f I) (e : ∀ᵐ x, f x = g x) (k : I = J) : HasInt g J :=
  ⟨h.1.congr e, by rw [← integral_congr_ae e, h.2, k]⟩
lemma HasInt.congr (h : HasInt f I) (e : ∀ x, f x = g x) (k : I = J) : HasInt g J :=
  h.ae (.of_forall e) k
lemma HasInt.ae_nonneg (h : HasInt f I) (e : ∀ᵐ x, 0 ≤ f x) : 0 ≤ I := h.2 ▸ integral_nonneg_of_ae e
lemma HasInt.nonneg (h : HasInt f I) (e : ∀ x, 0 ≤ f x) : 0 ≤ I := h.ae_nonneg (.of_forall e)
lemma HasInt.sum {ι : Type*} (s : Finset ι) {f : ι → α → ℝ} {I : ι → ℝ} (h : ∀ i, HasInt (f i) (I i)) :
    HasInt (fun x => ∑ i ∈ s, f i x) (∑ i ∈ s, I i) :=
  ⟨integrable_finsetSum _ fun i _ => (h i).1, by
    rw [integral_finsetSum _ fun i _ => (h i).1]; exact Finset.sum_congr rfl fun i _ => (h i).2⟩
end

/-- The mean over a circle. -/
def av (f : ℝ → ℝ) : ℝ := (2 * π)⁻¹ * ∫ x in -π..π, f x

lemma av_add {f g : ℝ → ℝ} (hf : Continuous f) (hg : Continuous g) : av (fun x => f x + g x) = av f + av g := by
  unfold av; rw [intervalIntegral.integral_add (hf.intervalIntegrable _ _) (hg.intervalIntegrable _ _)]; ring
lemma av_mul (c : ℝ) (f : ℝ → ℝ) : av (fun x => c * f x) = c * av f := by
  unfold av; rw [intervalIntegral.integral_const_mul]; ring
lemma av_const (c : ℝ) : av (fun _ => c) = c := by
  simp [av]; field_simp; ring
lemma av_nonneg {f : ℝ → ℝ} (h : ∀ x, 0 ≤ f x) : 0 ≤ av f :=
  mul_nonneg (by positivity) (intervalIntegral.integral_nonneg (by linarith [pi_pos]) fun x _ => h x)

lemma wirtinger {f f' : ℝ → ℝ} (hf : ∀ x, HasDerivAt f (f' x) x) (hc : Continuous f') (hp : f π = f (-π)) :
    av (fun x => f x ^ 2) ≤ av f ^ 2 + av (fun x => f' x ^ 2) := by
  have hab : -π < π := by linarith [pi_pos]
  have c0 : Continuous f := continuous_iff_continuousAt.2 fun x => (hf x).continuousAt
  have P (g : ℝ → ℝ) (hg : Continuous g) :
      HasSum (fun i => ‖fourierCoeffOn hab (fun x => (g x : ℂ)) i‖ ^ 2) (av fun x => g x ^ 2) := by
    have c : Continuous fun x => (g x : ℂ) := by fun_prop
    have := hasSum_sq_fourierCoeffOn (f := fun x => (g x : ℂ)) hab
      ((memLp_two_iff_integrable_sq_norm c.aestronglyMeasurable).2 (c.norm.pow 2).integrableOn_Ioc)
    --> this : HasSum (fun i => ‖fourierCoeffOn hab (fun x => ↑(g x)) i‖ ^ 2) ((π - -π)⁻¹ • ∫ (x : ℝ) in -π..π, ‖↑(g x)‖ ^ 2)
    simpa [av, two_mul] using this
  refine hasSum_le (fun n => ?_) (P f c0) ((hasSum_ite_eq (0 : ℤ) (av f ^ 2)).add (P f' hc))
  --> n : ℤ
  --> ⊢ ‖fourierCoeffOn hab (fun x => ↑(f x)) n‖ ^ 2 ≤ (if n = 0 then av f ^ 2 else 0) + ‖fourierCoeffOn hab (fun x => ↑(f' x)) n‖ ^ 2
  split_ifs with h
  --> h : n = 0
  --> ⊢ ‖fourierCoeffOn hab (fun x => ↑(f x)) n‖ ^ 2 ≤ av f ^ 2 + ‖fourierCoeffOn hab (fun x => ↑(f' x)) n‖ ^ 2
  · subst h
    --> ⊢ ‖fourierCoeffOn hab (fun x => ↑(f x)) 0‖ ^ 2 ≤ av f ^ 2 + ‖fourierCoeffOn hab (fun x => ↑(f' x)) 0‖ ^ 2
    have : fourierCoeffOn hab (fun x => (f x : ℂ)) 0 = (av f : ℝ) := by
      simp [fourierCoeffOn_eq_integral, av, intervalIntegral.integral_ofReal, two_mul]
    rw [this]; /-> ⊢ ‖↑(av f)‖ ^ 2 ≤ av f ^ 2 + ‖fourierCoeffOn hab (fun x => ↑(f' x)) 0‖ ^ 2 -/ simp
  --> h : ¬n = 0
  --> ⊢ ‖fourierCoeffOn hab (fun x => ↑(f x)) n‖ ^ 2 ≤ 0 + ‖fourierCoeffOn hab (fun x => ↑(f' x)) n‖ ^ 2
  · rw [zero_add, fourierCoeffOn_of_hasDerivAt hab h (fun x _ => (hf x).ofReal_comp)
      (Continuous.intervalIntegrable (by fun_prop) _ _), hp]
    --> ⊢ ‖1 / (-2 * ↑π * Complex.I * ↑n) * ((fourier (-n)) ↑(-π) * (↑(f (-π)) - ↑(f (-π))) - (↑π - ↑(-π)) * …)‖ ^ 2 ≤ ‖fourierCoeffOn hab (fun x => ↑(f' x)) n‖ ^ 2
    gcongr 1
    --> ⊢ ‖1 / (-2 * ↑π * Complex.I * ↑n) * ((fourier (-n)) ↑(-π) * (↑(f (-π)) - ↑(f (-π))) - (↑π - ↑(-π)) * fourierCoeffOn hab (fun x => ↑(f' x)) n)‖ ≤ ‖fourierCoeffOn hab (fun x => ↑(f' x)) n‖
    generalize fourierCoeffOn hab (fun x => (f' x : ℂ)) n = c
    --> c : ℂ
    --> ⊢ ‖1 / (-2 * ↑π * Complex.I * ↑n) * ((fourier (-n)) ↑(-π) * (↑(f (-π)) - ↑(f (-π))) - (↑π - ↑(-π)) * c)‖ ≤ ‖c‖
    have hn : (n : ℂ) ≠ 0 := by exact_mod_cast h
    have h1 : (1 : ℝ) ≤ |(n : ℝ)| := by exact_mod_cast Int.one_le_abs h
    calc _ = ‖c / (Complex.I * n)‖ := by
          congr 1; have : (π : ℂ) ≠ 0 := by simp
          --> ⊢ … = c / (Complex.I * ↑n)
          push_cast; field_simp; /-> ⊢ -((fourier (-n)) ↑(-π) * ↑(f (-π)) * (1 - 1) - ↑π * (1 - -1) * c) = 2 * ↑π * c -/ ring
      _ ≤ _ := by simpa using div_le_self (norm_nonneg c) h1

lemma av_cont {F : ℝ → ℝ → ℝ} (h : Continuous (Function.uncurry F)) : Continuous fun r => av (F r) :=
  continuous_const.mul (intervalIntegral.continuous_parametric_intervalIntegral_of_continuous' h _ _)

lemma av_deriv {F G : ℝ → ℝ → ℝ} (hF : Continuous (Function.uncurry F)) (hG : Continuous (Function.uncurry G))
    (h : ∀ r t, HasDerivAt (F · t) (G r t) r) (r : ℝ) : HasDerivAt (fun r => av (F r)) (av (G r)) r := by
  obtain ⟨C, hC⟩ := ((isCompact_closedBall r 1).prod (isCompact_uIcc (a := -π) (b := π))).exists_bound_of_continuousOn hG.continuousOn
  --> C : ℝ;  hC : ∀ x ∈ Metric.closedBall r 1 ×ˢ uIcc (-π) π, ‖Function.uncurry G x‖ ≤ C
  refine HasDerivAt.const_mul _ (intervalIntegral.hasDerivAt_integral_of_dominated_loc_of_deriv_le (F := F) (F' := G)
    (bound := fun _ => C) (Metric.closedBall_mem_nhds r one_pos)
    (.of_forall fun r => (hF.uncurry_left r).aestronglyMeasurable) ((hF.uncurry_left r).intervalIntegrable _ _)
    (hG.uncurry_left r).aestronglyMeasurable (.of_forall fun t ht x hx => hC (x, t) ⟨hx, uIoc_subset_uIcc ht⟩)
    intervalIntegrable_const (.of_forall fun t _ x _ => h x t)).2

/-- Riccati's method, with the 2s state for the mean `m` and the 2p state for the variance `n`. -/
lemma riccati {z R : ℝ} (hz : 0 < z) (hR : 3 / (4 * z) < R) {m m' n n' I : ℝ → ℝ} (hm : ∀ r, HasDerivAt m (m' r) r)
    (hn : ∀ r, HasDerivAt n (n' r) r) (hI : Continuous I) (n0 : n 0 = 0) (nR : n R = 0) (mR : m R = 0)
    (h : ∀ r, 0 < r → r * m' r ^ 2 / 2 - z * m r ^ 2 + 2 / 9 * z ^ 2 * r * m r ^ 2
      + n' r / 2 * (1 - 2 * z * r / 3) - z * n r / 3 ≤ I r) :
    0 ≤ (∫ r in 0..R, I r) + 256 / 9 * z ^ 4 * (∫ r in 0..R, r * exp (-2 * z * r) * m r) ^ 2 := by
  obtain ⟨a, ha, hza⟩ : ∃ a, 0 < a ∧ z = 3 / (4 * a) := ⟨3 / (4 * z), by positivity, by field_simp⟩
  have haR : a < R := by convert hR using 1; rw [hza]; /-> ⊢ a = 3 / (4 * (3 / (4 * a))) -/ field_simp
  set e : ℝ → ℝ := fun r => exp (-2 * z * r) with he
  have de (r) : HasDerivAt e (e r * (-2 * z)) r := by simpa [e] using ((hasDerivAt_id r).const_mul (-2 * z)).exp
  have cm : Continuous m := continuous_iff_continuousAt.2 fun x => (hm x).continuousAt
  have cn : Continuous n := continuous_iff_continuousAt.2 fun x => (hn x).continuousAt
  have ce : Continuous e := by fun_prop
  obtain ⟨c, hc⟩ : ∃ c, m a - c * e a = 0 := ⟨m a / e a, by simp [e]⟩
  set g : ℝ → ℝ := fun r => m r - c * e r
  have dg (r) : HasDerivAt g (m' r - c * (e r * (-2 * z))) r := (hm r).sub ((de r).const_mul c)
  have cg : Continuous g := by fun_prop
  have cq : Continuous fun r => g r ^ 2 / (r - a) := by
    have : Continuous (dslope g a) := continuousOn_univ.1 ((continuousOn_dslope Filter.univ_mem).2 ⟨cg.continuousOn, (dg a).differentiableAt⟩)
    refine (cg.fun_mul this).congr fun r => ?_
    --> r : ℝ  ⊢ g r * dslope g a r = g r ^ 2 / (r - a)
    have ga : g a = 0 := hc
    by_cases hr : r = a
    --> hr : r = a
    · simp [hr, ga]
    --> hr : ¬r = a
    · rw [dslope_of_ne _ hr, slope_def_field, ga]; /-> ⊢ g r * ((g r - 0) / (r - a)) = g r ^ 2 / (r - a) -/ ring
  set Φ : ℝ → ℝ := fun r => r / 2 * (g r ^ 2 / (r - a) - 2 * z / 3 * g r ^ 2) - 2 * z * r * e r * (c * m r - c ^ 2 / 2 * e r)
    - c ^ 2 * e r ^ 2 * (4 / 9 * z * r + 1 / 9) + n r / 2 * (1 - 2 * z / 3 * r)
  have cΦ : Continuous Φ :=
    ((((continuous_id.div_const 2).mul (cq.sub (by fun_prop))).sub (by fun_prop)).sub (by fun_prop)).add (by fun_prop)
  have cJ : Continuous fun r => 32 / 9 * z ^ 2 * c * (r * e r * m r) := by fun_prop
  have step (u v : ℝ) (huv : u ≤ v) (hx : ∀ r ∈ Ioo u v, 0 < r ∧ r ≠ a) :
      Φ v - Φ u ≤ ∫ r in u..v, I r + 32 / 9 * z ^ 2 * c * (r * e r * m r) := by
    refine intervalIntegral.sub_le_integral_of_hasDeriv_right_of_le huv cΦ.continuousOn
      (g' := fun r => r * m' r ^ 2 / 2 - z * m r ^ 2 + 2 / 9 * z ^ 2 * r * m r ^ 2 + n' r / 2 * (1 - 2 * z * r / 3) - z * n r / 3
        + 32 / 9 * z ^ 2 * c * (r * e r * m r) - r / 2 * (m' r + 2 * z * c * e r - (1 / (r - a) - 2 * z / 3) * g r) ^ 2)
      (fun r hr => HasDerivAt.hasDerivWithinAt ?_) (hI.add cJ).integrableOn_Icc fun r hr => ?_
    --> r : ℝ;  hr : r ∈ Ioo u v
    --> ⊢ HasDerivAt Φ (r * m' r ^ 2 / 2 - z * m r ^ 2 + 2 / 9 * z ^ 2 * r * m r ^ 2 + n' r / 2 * (1 - 2 * z * r / 3) - z * n r / 3 + … - r / 2 * (m' r + 2 * z * c * e r - (1 / (r - a) - 2 * z / 3) * g r) ^ 2) r
    · have h0 : r - a ≠ 0 := sub_ne_zero.2 (hx r hr).2
      have i := hasDerivAt_id' r
      --> i : HasDerivAt (fun x => x) 1 r
      refine (((((i.div_const 2).fun_mul ((((dg r).fun_pow 2).fun_div (i.sub_const a) h0).fun_sub (((dg r).fun_pow 2).const_mul _))).fun_sub
        (((i.const_mul _).fun_mul (de r)).fun_mul (((hm r).const_mul c).fun_sub ((de r).const_mul _)))).fun_sub
        ((((de r).fun_pow 2).const_mul _).fun_mul ((i.const_mul _).add_const _))).fun_add
        (((hn r).div_const 2).fun_mul ((i.const_mul _).const_sub 1))).congr_deriv ?_
      simp only [g]; generalize e r = y; rw [hza]; norm_num; field_simp; /-> y : ℝ  ⊢ (long) -/ ring
    --> r : ℝ;  hr : r ∈ Ioo u v
    --> ⊢ r * m' r ^ 2 / 2 - z * m r ^ 2 + 2 / 9 * z ^ 2 * r * m r ^ 2 + n' r / 2 * (1 - 2 * z * r / 3) - z * n r / 3 + … - r / 2 * (m' r + 2 * z * c * e r - (1 / (r - a) - 2 * z / 3) * g r) ^ 2 ≤ I r + 32 / 9 * z ^ 2 * c * (r * e r * m r)
    · have := (hx r hr).1
      --> this : 0 < r
      exact (sub_le_self _ (by positivity)).trans (by linarith [h r this])
  have s1 := step 0 a ha.le fun r hr => ⟨hr.1, hr.2.ne⟩
  --> s1 : Φ a - Φ 0 ≤ ∫ (r : ℝ) in 0..a, I r + 32 / 9 * z ^ 2 * c * (r * e r * m r)
  have s2 := step a R haR.le fun r hr => ⟨ha.trans hr.1, hr.1.ne'⟩
  --> s2 : Φ R - Φ a ≤ ∫ (r : ℝ) in a..R, I r + 32 / 9 * z ^ 2 * c * (r * e r * m r)
  have s := add_le_add s1 s2
  --> s : Φ a - Φ 0 + (Φ R - Φ a) ≤ (∫ (r : ℝ) in 0..a, I r + 32 / 9 * z ^ 2 * c * (r * e r * m r)) + ∫ (r : ℝ) in a..R, I r + 32 / 9 * z ^ 2 * c * (r * e r * m r)
  rw [intervalIntegral.integral_add_adjacent_intervals ((hI.fun_add cJ).intervalIntegrable _ _) ((hI.fun_add cJ).intervalIntegrable _ _),
    intervalIntegral.integral_add (hI.intervalIntegrable _ _) (cJ.intervalIntegrable _ _), intervalIntegral.integral_const_mul] at s
  --> s : Φ a - Φ 0 + (Φ R - Φ a) ≤ (∫ (x : ℝ) in 0..R, I x) + 32 / 9 * z ^ 2 * c * ∫ (x : ℝ) in 0..R, x * e x * m x
  have p0 : Φ 0 = -c ^ 2 / 9 := by simp [Φ, n0, e]; /-> ⊢ -(c ^ 2 * 9⁻¹) = -c ^ 2 / 9 -/ ring
  have pR : 0 ≤ Φ R := by
    have h1 : 0 < R - a := by linarith
    have h2 : 0 < R := by linarith
    have : Φ R = (c * e R) ^ 2 * (a / (2 * (R - a)) + 7 / 18 + 2 / 9 * z * R) := by
      simp only [Φ, g, nR, mR]; field_simp; /-> ⊢ (R * ((0 - c * e R) ^ 2 * (3 - 2 * (R - a) * z) - 2 * c * e R * (R - a) * z * 3 * (2 * 0 - c * e R)) * 9 - 2 * c ^ 2 * e R ^ 2 * (R - a) * 3 * (R * z * 4 + 1) + 0 * (R - a) * 9 * (3 - R * 2 * z)) * 18 = c ^ 2 * e R ^ 2 * 3 * (9 * (a * 18 + 2 * (R - a) * 7) + R * 2 ^ 2 * (R - a) * z * 18) -/ ring
    rw [this]; /-> ⊢ 0 ≤ (c * e R) ^ 2 * (a / (2 * (R - a)) + 7 / 18 + 2 / 9 * z * R) -/ positivity
  change 0 ≤ _ + 256 / 9 * z ^ 4 * (∫ r in 0..R, r * e r * m r) ^ 2
  --> ⊢ 0 ≤ (∫ (r : ℝ) in 0..R, I r) + 256 / 9 * z ^ 4 * (∫ (r : ℝ) in 0..R, r * e r * m r) ^ 2
  nlinarith [sq_nonneg (c - 16 * z ^ 2 * ∫ r in 0..R, r * e r * m r)]

def un (k : Fin 2) : Space := EuclideanSpace.single k 1
def dir (t : ℝ) : Space := cos t • un 0 + sin t • un 1
@[fun_prop] lemma dir_cont : Continuous dir := by unfold dir; /-> ⊢ Continuous fun t => cos t • un 0 + sin t • un 1 -/ fun_prop
lemma norm_pol {r : ℝ} (h : 0 ≤ r) (t : ℝ) : ‖r • dir t‖ = r := by
  rw [norm_smul]; /-> ⊢ ‖r‖ * ‖dir t‖ = r -/ simp [EuclideanSpace.norm_eq, dir, un, h]

lemma polar {f : Space → ℝ} (hf : Integrable f) : ∫ x, f x = 2 * π * ∫ r in Ioi 0, av fun t => r * f (r • dir t) := by
  let T : ℝ × ℝ ≃ᵐ Space := MeasurableEquiv.finTwoArrow.symm.trans (MeasurableEquiv.toLp 2 _)
  have hT : MeasurePreserving T := (PiLp.volume_preserving_toLp (Fin 2)).comp (volume_preserving_finTwoArrow ℝ).symm
  have hp (p : ℝ × ℝ) : T (polarCoord.symm p) = p.1 • dir p.2 := by
    ext i; /-> i : Fin 2  ⊢ (T (↑polarCoord.symm p)).ofLp i = (p.1 • dir p.2).ofLp i -/ fin_cases i <;> simp [T, dir, un]
  have h1 : Integrable fun p => f (T p) := (hT.integrable_comp_emb T.measurableEmbedding).2 hf
  have h2 := (integrableOn_image_iff_integrableOn_abs_det_fderiv_smul volume polarCoord.open_target.measurableSet
    (fun p _ => (hasFDerivAt_polarCoord_symm p).hasFDerivWithinAt) polarCoord.symm.injOn _).1 h1.integrableOn
  --> h2 : IntegrableOn (fun x => |(fderivPolarCoordSymm x).det| • f (T (↑polarCoord.symm x))) polarCoord.target volume
  rw [← hT.integral_comp', ← integral_comp_polarCoord_symm, polarCoord_target, Measure.volume_eq_prod, setIntegral_prod, ← integral_const_mul]
  --> ⊢ ∫ (x : ℝ) in Ioi 0, ∫ (y : ℝ) in Ioo (-π) π, (x, y).1 • f (T (↑polarCoord.symm (x, y))) = ∫ (a : ℝ) in Ioi 0, 2 * π * av fun t => a * f (a • dir t)
  · congr 1; ext r
    --> r : ℝ
    --> ⊢ ∫ (y : ℝ) in Ioo (-π) π, (r, y).1 • f (T (↑polarCoord.symm (r, y))) = 2 * π * av fun t => r * f (r • dir t)
    rw [av, mul_inv_cancel_left₀ (by positivity), intervalIntegral.integral_of_le (by linarith [pi_pos]), integral_Ioc_eq_integral_Ioo]
    --> ⊢ … = ∫ (t : ℝ) in Ioo (-π) π, r * f (r • dir t) ∂volume
    simp only [hp, smul_eq_mul]
  --> ⊢ IntegrableOn (fun p => p.1 • f (T (↑polarCoord.symm p))) (Ioi 0 ×ˢ Ioo (-π) π) (volume.prod volume)
  · refine h2.congr_fun (fun p hp => ?_) polarCoord.open_target.measurableSet
    --> p : ℝ × ℝ;  hp : p ∈ polarCoord.target
    --> ⊢ (fun x => |(fderivPolarCoordSymm x).det| • f (T (↑polarCoord.symm x))) p = p.1 • f (T (↑polarCoord.symm p))
    simp only [det_fderivPolarCoordSymm, abs_of_pos (show 0 < p.1 from hp.1)]

lemma Ioi_cut {R : ℝ} (hR : 0 ≤ R) {f g : ℝ → ℝ} (h0 : ∀ r, R < r → f r = 0) (h : ∀ r, 0 < r → r ≤ R → f r = g r) :
    ∫ r in Ioi 0, f r = ∫ r in 0..R, g r := by
  rw [intervalIntegral.integral_of_le hR, setIntegral_eq_of_subset_of_forall_sdiff_eq_zero measurableSet_Ioi (Ioc_subset_Ioi_self : Ioc 0 R ⊆ _)]
  --> ⊢ ∫ (x : ℝ) in Ioc 0 R, f x ∂volume = ∫ (x : ℝ) in Ioc 0 R, g x ∂volume
  · exact setIntegral_congr_fun measurableSet_Ioc fun r hr => h r hr.1 hr.2
  --> ⊢ ∀ x ∈ Ioi 0 \ Ioc 0 R, f x = 0
  · exact fun r hr => h0 r (not_le.1 fun k => hr.2 ⟨hr.1, k⟩)

/-- The normalized ground state of the atom. -/
def gs (z : ℝ) (x : Space) : ℝ := √(8 / π) * z * exp (-2 * z * ‖x‖)
@[fun_prop] lemma gs_cont (z : ℝ) : Continuous (gs z) := by unfold gs; /-> ⊢ Continuous fun x => √(8 / π) * z * rexp (-2 * z * ‖x‖) -/ fun_prop

lemma gs_norm {z : ℝ} (hz : 0 < z) : HasInt (fun x => gs z x ^ 2) 1 := by
  have : ∫ x, gs z x ^ 2 = 1 := by
    have h := integral_rpow_mul_exp_neg_mul_Ioi (a := 2) (r := 4 * z) two_pos (by positivity)
    --> h : ∫ (t : ℝ) in Ioi 0, t ^ (2 - 1) * rexp (-(4 * z * t)) = (1 / (4 * z)) ^ 2 * Gamma 2
    have e (y : ℝ) : y ^ (2 - 1) • (√(8 / π) * z * exp (-2 * z * y)) ^ 2 = 8 / π * z ^ 2 * (y ^ ((2 : ℝ) - 1) * exp (-(4 * z * y))) := by
      rw [mul_pow, mul_pow, sq_sqrt (by positivity), ← exp_nat_mul]; norm_num; /-> ⊢ y * (8 / π * z ^ 2 * rexp (-(2 * (2 * z * y)))) = 8 / π * z ^ 2 * (y * rexp (-(4 * z * y))) -/ ring_nf
    unfold gs
    --> ⊢ ∫ (x : Space), (√(8 / π) * z * rexp (-2 * z * ‖x‖)) ^ 2 = 1
    rw [integral_fun_norm_addHaar volume fun r => (√(8 / π) * z * exp (-2 * z * r)) ^ 2, finrank_euclideanSpace_fin]
    --> ⊢ 2 • volume.real (Metric.ball 0 1) • ∫ (y : ℝ) in Ioi 0, y ^ (2 - 1) • (√(8 / π) * z * rexp (-2 * z * y)) ^ 2 = 1
    simp only [e]; rw [integral_const_mul, h]
    --> ⊢ 2 • volume.real (Metric.ball 0 1) • (8 / π * z ^ 2 * ((1 / (4 * z)) ^ 2 * Gamma 2)) = 1
    simp [Measure.real, pi_pos.le]; field_simp; /-> ⊢ 2 * 8 = 4 ^ 2 -/ norm_num
  exact ⟨integrable_of_integral_eq_one this, this⟩

lemma hydrogen {z : ℝ} (hz : 0 < z) {f : Space → ℝ} {L : Space → Space →L[ℝ] ℝ} (hf : ∀ x, HasFDerivAt f (L x) x) (hL : Continuous L)
    (hs : HasCompactSupport f) (hi : Integrable fun x => (∑ k, L x (un k) ^ 2 / 2) + (2 / 9 * z ^ 2 - z / ‖x‖) * f x ^ 2) :
    0 ≤ (∫ x, (∑ k, L x (un k) ^ 2 / 2) + (2 / 9 * z ^ 2 - z / ‖x‖) * f x ^ 2) + 16 / 9 * z ^ 2 * (∫ x, gs z x * f x) ^ 2 := by
  have cf : Continuous f := continuous_iff_continuousAt.2 fun x => (hf x).continuousAt
  obtain ⟨R, hR, R0, hv⟩ : ∃ R, 3 / (4 * z) < R ∧ 0 < R ∧ ∀ r, R ≤ r → ∀ t, f (r • dir t) = 0 ∧ L (r • dir t) = 0 := by
    obtain ⟨R, h1, h2⟩ := hs.isCompact.isBounded.subset_ball_lt (3 / (4 * z)) 0
    --> R : ℝ;  h1 : 3 / (4 * z) < R;  h2 : tsupport f ⊆ Metric.ball 0 R
    have R0 : 0 < R := lt_trans (by positivity) h1
    refine ⟨R, h1, R0, fun r hr t => ?_⟩
    --> r : ℝ;  hr : R ≤ r;  t : ℝ
    have : r • dir t ∉ tsupport f := fun h => by
      --> h : r • dir t ∈ tsupport f  ⊢ False
      have := h2 h; rw [mem_ball_zero_iff, norm_pol (by linarith)] at this; /-> this : r < R -/ linarith
    exact ⟨image_eq_zero_of_notMem_tsupport this, (hf _).unique (HasFDerivAt.of_notMem_tsupport ℝ this)⟩
  let F (r t : ℝ) := f (r • dir t)
  let G (r t : ℝ) := L (r • dir t) (dir t)
  let H (r t : ℝ) := L (r • dir t) (-sin t • un 0 + cos t • un 1)
  have dF (r t) : HasDerivAt (F · t) (G r t) r :=
    ((hf _).comp_hasDerivAt r ((hasDerivAt_id' r).smul_const (dir t))).congr_deriv (by simp [G])
  have dH (r t) : HasDerivAt (F r) (r * H r t) t :=
    ((hf _).comp_hasDerivAt t ((((hasDerivAt_cos t).smul_const (un 0)).fun_add ((hasDerivAt_sin t).smul_const (un 1))).fun_const_smul r)).congr_deriv
      (by rw [map_smul]; /-> r t : ℝ  ⊢ r • (L (r • (cos t • un 0 + sin t • un 1))) (-sin t • un 0 + cos t • un 1) = r * H r t -/ rfl)
  have dm := av_deriv (F := F) (G := G) (by fun_prop) (by fun_prop) dF
  --> dm : ∀ (r : ℝ), HasDerivAt (fun r => av (F r)) (av (G r)) r
  have dn := av_deriv (F := fun r t => F r t ^ 2) (G := fun r t => 2 * (F r t * G r t)) (by fun_prop) (by fun_prop)
    fun r t => ((dF r t).fun_pow 2).congr_deriv (by simp; /-> r t : ℝ  ⊢ 2 * F r t * G r t = 2 * (F r t * G r t) -/ ring)
  --> dn : ∀ (r : ℝ), HasDerivAt (fun r => av fun t => F r t ^ 2) (av fun t => 2 * (F r t * G r t)) r
  have FR : F R = fun _ => 0 := funext fun t => (hv R le_rfl t).1
  --> FR : F R = fun x => 0
  have key := riccati hz hR dm (fun r => (dn r).fun_sub ((dm r).fun_pow 2))
    (av_cont (F := fun r t => r / 2 * G r t ^ 2 + r / 2 * H r t ^ 2 + (2 / 9 * z ^ 2 * r - z) * F r t ^ 2) (by fun_prop))
    (by simp [F, av_const]) (by simp [FR, av_const]) (by simp [FR, av_const]) fun r hr => by
      --> r : ℝ;  hr : 0 < r
      --> ⊢ r * av (G r) ^ 2 / 2 - z * av (F r) ^ 2 + 2 / 9 * z ^ 2 * r * av (F r) ^ 2 + ((av fun t => 2 * (F r t * G r t)) - ↑2 * av (F r) ^ (2 - 1) * av (G r)) / 2 * (1 - 2 * z * r / 3) - z * ((av fun t => F r t ^ 2) - av (F r) ^ 2) / 3 ≤ av fun t => r / 2 * G r t ^ 2 + r / 2 * H r t ^ 2 + (2 / 9 * z ^ 2 * r - z) * F r t ^ 2
      have w := wirtinger (dH r) (by fun_prop) (by simp [F, dir])
      --> w : (av fun x => F r x ^ 2) ≤ av (F r) ^ 2 + av fun x => (r * H r x) ^ 2
      have c1 : Continuous (F r) := by fun_prop
      have c2 : Continuous (G r) := by fun_prop
      have c3 : Continuous (H r) := by fun_prop
      generalize F r = u at *; generalize G r = v at *; generalize H r = y at *
      --> u : ℝ → ℝ;  c1 : Continuous u;  v : ℝ → ℝ;  c2 : Continuous v;  y : ℝ → ℝ;  c3 : Continuous y
      --> w : (av fun x => u x ^ 2) ≤ av u ^ 2 + av fun x => (r * y x) ^ 2
      --> ⊢ r * av v ^ 2 / 2 - z * av u ^ 2 + 2 / 9 * z ^ 2 * r * av u ^ 2 + ((av fun t => 2 * (u t * v t)) - ↑2 * av u ^ (2 - 1) * av v) / 2 * (1 - 2 * z * r / 3) - z * ((av fun t => u t ^ 2) - av u ^ 2) / 3 ≤ av fun t => r / 2 * v t ^ 2 + r / 2 * y t ^ 2 + (2 / 9 * z ^ 2 * r - z) * u t ^ 2
      have cs (a b : ℝ) := av_nonneg (f := fun t => r ^ 2 * v t ^ 2 + (-2 * r * a) * (u t * v t) + a ^ 2 * u t ^ 2
        + (-2 * r * b) * v t + (2 * a * b) * u t + b ^ 2) fun t => by nlinarith [sq_nonneg (r * v t - a * u t - b)]
      --> cs : ∀ (a b : ℝ), 0 ≤ av fun t => r ^ 2 * v t ^ 2 + -2 * r * a * (u t * v t) + a ^ 2 * u t ^ 2 + -2 * r * b * v t + 2 * a * b * u t + b ^ 2
      simp (disch := fun_prop) only [mul_pow, av_add, av_mul, av_const] at w cs ⊢
      --> w : (av fun x => u x ^ 2) ≤ av u ^ 2 + r ^ 2 * av fun x => y x ^ 2
      --> cs : ∀ (a b : ℝ), 0 ≤ (((r ^ 2 * av fun x => v x ^ 2) + -2 * r * a * av fun x => u x * v x) + a ^ 2 * av fun x => u x ^ 2) + -2 * r * b * av v + 2 * a * b * av u + b ^ 2
      --> ⊢ … + ((2 * av fun x => u x * v x) - ↑2 * av u ^ (2 - 1) * av v) / 2 * (1 - 2 * z * r / 3) - … ≤ ((r / 2 * av fun x => v x ^ 2) + r / 2 * av fun x => y x ^ 2) + (2 / 9 * z ^ 2 * r - z) * av fun t => u t ^ 2
      have := cs (1 - 2 * z * r / 3) (r * av v - (1 - 2 * z * r / 3) * av u)
      --> this : 0 ≤ (((r ^ 2 * av fun x => v x ^ 2) + -2 * r * (1 - 2 * z * r / 3) * av fun x => u x * v x) + (1 - 2 * z * r / 3) ^ 2 * av fun x => u x ^ 2) + -2 * r * (r * av v - (1 - 2 * z * r / 3) * av u) * av v + 2 * (1 - 2 * z * r / 3) * (r * av v - (1 - 2 * z * r / 3) * av u) * av u + (r * av v - (1 - 2 * z * r / 3) * av u) ^ 2
      refine le_of_mul_le_mul_left ?_ hr
      --> ⊢ r * (… - …) ≤ r * (… + …)
      norm_num; /-> ⊢ r * (… + ((2 * av fun x => u x * v x) - 2 * av u * av v) / 2 * (1 - 2 * z * r / 3) - …) ≤ … -/ linarith
  --> key : 0 ≤ (∫ (r : ℝ) in 0..R, av fun t => r / 2 * G r t ^ 2 + r / 2 * H r t ^ 2 + (2 / 9 * z ^ 2 * r - z) * F r t ^ 2) + 256 / 9 * z ^ 4 * (∫ (r : ℝ) in 0..R, r * rexp (-2 * z * r) * av (F r)) ^ 2
  rw [polar hi, polar (((gs_cont z).fun_mul cf).integrable_of_hasCompactSupport hs.mul_left),
    Ioi_cut R0.le (g := fun r => av fun t => r / 2 * G r t ^ 2 + r / 2 * H r t ^ 2 + (2 / 9 * z ^ 2 * r - z) * F r t ^ 2),
    Ioi_cut R0.le (g := fun r => √(8 / π) * z * (r * exp (-2 * z * r) * av (F r))), intervalIntegral.integral_const_mul]
  --> ⊢ 0 ≤ (2 * π * ∫ (r : ℝ) in 0..R, av fun t => r / 2 * G r t ^ 2 + r / 2 * H r t ^ 2 + (2 / 9 * z ^ 2 * r - z) * F r t ^ 2) + 16 / 9 * z ^ 2 * (2 * π * (√(8 / π) * z * ∫ (x : ℝ) in 0..R, x * rexp (-2 * z * x) * av (F x))) ^ 2
  · refine (mul_nonneg two_pi_pos.le key).trans_eq ?_
    --> ⊢ 2 * π * ((∫ (r : ℝ) in 0..R, …) + 256 / 9 * z ^ 4 * (∫ (r : ℝ) in 0..R, r * rexp (-2 * z * r) * av (F r)) ^ 2) = (2 * π * ∫ (r : ℝ) in 0..R, av fun t => r / 2 * G r t ^ 2 + r / 2 * H r t ^ 2 + (2 / 9 * z ^ 2 * r - z) * F r t ^ 2) + …
    simp only [mul_pow]; rw [sq_sqrt (by positivity), mul_add]; congr 1
    --> ⊢ 2 * π * (256 / 9 * z ^ 4 * …) = 16 / 9 * z ^ 2 * (2 ^ 2 * π ^ 2 * (8 / π * z ^ 2 * (∫ (r : ℝ) in 0..R, r * rexp (-2 * z * r) * av (F r)) ^ 2))
    generalize (∫ r in 0..R, r * exp (-2 * z * r) * av (F r)) = y; field_simp; /-> y : ℝ  ⊢ 256 * y ^ 2 = 2 * y ^ 2 * 16 * 8 -/ ring
  --> ⊢ ∀ (r : ℝ), R < r → (av fun t => r * (gs z (r • dir t) * f (r • dir t))) = 0
  · intro r hr; /-> r : ℝ;  hr : R < r -/ simp [hv r hr.le, av_const]
  --> ⊢ ∀ (r : ℝ), 0 < r → r ≤ R → (av fun t => r * (gs z (r • dir t) * f (r • dir t))) = √(8 / π) * z * (r * rexp (-2 * z * r) * av (F r))
  · intro r hr _; rw [← av_mul, ← av_mul]; congr 1; ext t; rw [gs, norm_pol hr.le]; /-> r : ℝ;  hr : 0 < r;  a✝ : r ≤ R;  t : ℝ  ⊢ r * (√(8 / π) * z * rexp (-2 * z * r) * f (r • dir t)) = √(8 / π) * z * (r * rexp (-2 * z * r) * F r t) -/ ring
  --> ⊢ ∀ (r : ℝ), R < r → (av fun t => r * (∑ k, (L (r • dir t)) (un k) ^ 2 / 2 + (2 / 9 * z ^ 2 - z / ‖r • dir t‖) * f (r • dir t) ^ 2)) = 0
  · intro r hr; simp [hv r hr.le, av_const]
  --> ⊢ ∀ (r : ℝ), 0 < r → r ≤ R → (av fun t => r * (∑ k, (L (r • dir t)) (un k) ^ 2 / 2 + (2 / 9 * z ^ 2 - z / ‖r • dir t‖) * f (r • dir t) ^ 2)) = av fun t => r / 2 * G r t ^ 2 + r / 2 * H r t ^ 2 + (2 / 9 * z ^ 2 * r - z) * F r t ^ 2
  · intro r hr _; congr 1; ext t; simp only [F, G, H, norm_pol hr.le, Fin.sum_univ_two]
    --> r : ℝ;  hr : 0 < r;  a✝ : r ≤ R;  t : ℝ
    --> ⊢ r * ((L (r • dir t)) (un 0) ^ 2 / 2 + (L (r • dir t)) (un 1) ^ 2 / 2 + (2 / 9 * z ^ 2 - z / r) * f (r • dir t) ^ 2) = r / 2 * (L (r • dir t)) (dir t) ^ 2 + r / 2 * (L (r • dir t)) (-sin t • un 0 + cos t • un 1) ^ 2 + (2 / 9 * z ^ 2 * r - z) * f (r • dir t) ^ 2
    generalize r • dir t = x; simp only [dir, map_add, map_smul, smul_eq_mul]
    --> x : Space
    --> ⊢ r * ((L x) (un 0) ^ 2 / 2 + (L x) (un 1) ^ 2 / 2 + (2 / 9 * z ^ 2 - z / r) * f x ^ 2) = r / 2 * (cos t * (L x) (un 0) + sin t * (L x) (un 1)) ^ 2 + r / 2 * (-sin t * (L x) (un 0) + cos t * (L x) (un 1)) ^ 2 + (2 / 9 * z ^ 2 * r - z) * f x ^ 2
    linear_combination (-r / 2 * (L x (un 0) ^ 2 + L x (un 1) ^ 2)) * sin_sq_add_cos_sq t - f x ^ 2 * mul_div_cancel₀ z hr.ne'

lemma HasInt.prod {f g : Space → ℝ} {I J : ℝ} (h : HasInt f I) (k : HasInt g J) :
    HasInt (fun p : Space × Space => f p.1 * g p.2) (I * J) :=
  ⟨h.1.mul_prod k.1, by rw [Measure.volume_eq_prod, integral_prod_mul, h.2, k.2]⟩

lemma slice_supp {F : Space × Space → ℝ} (hs : HasCompactSupport F) (a : Space) : HasCompactSupport fun b => F (a, b) :=
  .intro (hs.isCompact.image continuous_snd) fun b hb => image_eq_zero_of_notMem_tsupport fun h => hb ⟨_, h, rfl⟩

lemma slice_int {F : Space × Space → ℝ} (hF : Continuous F) (hs : HasCompactSupport F) :
    (Continuous fun a => ∫ b, F (a, b)) ∧ HasCompactSupport fun a => ∫ b, F (a, b) := by
  constructor
  --> ⊢ Continuous fun a => ∫ (b : Space), F (a, b)
  · rw [← continuousOn_univ]
    --> ⊢ ContinuousOn (fun a => ∫ (b : Space), F (a, b)) univ
    exact continuousOn_integral_of_compact_support (hs.isCompact.image continuous_snd) hF.continuousOn
      fun a b _ hb => image_eq_zero_of_notMem_tsupport fun h => hb ⟨_, h, rfl⟩
  --> ⊢ HasCompactSupport fun a => ∫ (b : Space), F (a, b)
  · refine .intro (hs.isCompact.image continuous_fst) fun a ha => ?_
    --> a : Space;  ha : a ∉ Prod.fst '' tsupport F  ⊢ ∫ (b : Space), F (a, b) = 0
    have h (b) : F (a, b) = 0 := image_eq_zero_of_notMem_tsupport fun h => ha ⟨_, h, rfl⟩
    simp [h]

/-- `P₁ + P₂ ≤ 1 + P₁ P₂`. -/
lemma projections {F : Space × Space → ℝ} (hF : Continuous F) (hs : HasCompactSupport F) {e : Space → ℝ} (ce : Continuous e)
    (he : HasInt (fun x => e x ^ 2) 1) : ∃ I J, HasInt (fun b => (∫ a, e a * F (a, b)) ^ 2) I ∧
      HasInt (fun a => (∫ b, e b * F (a, b)) ^ 2) J ∧ I + J ≤ (∫ p, F p ^ 2) + (∫ p, e p.1 * e p.2 * F p) ^ 2 := by
  have iF {g : Space × Space → ℝ} (h : Continuous g) : Integrable (fun p => g p * F p) (volume.prod volume) :=
    (h.fun_mul hF).integrable_of_hasCompactSupport hs.mul_left
  obtain ⟨u, hu, cu, su⟩ : ∃ u : Space → ℝ, (∀ b, ∫ a, e a * F (a, b) = u b) ∧ Continuous u ∧ HasCompactSupport u :=
    ⟨_, fun _ => rfl, slice_int (F := fun p => e p.2 * F (p.2, p.1)) (by fun_prop) (hs.comp_homeomorph (.prodComm _ _)).mul_left⟩
  obtain ⟨v, hv, cv, sv⟩ : ∃ v : Space → ℝ, (∀ a, ∫ b, e b * F (a, b) = v a) ∧ Continuous v ∧ HasCompactSupport v :=
    ⟨_, fun _ => rfl, slice_int (F := fun p => e p.2 * F p) (by fun_prop) hs.mul_left⟩
  have A {g : Space → ℝ} (h : Continuous g) : HasInt (fun p : Space × Space => e p.1 * g p.2 * F p) (∫ b, g b * u b) := by
    refine ⟨iF (by fun_prop), (integral_prod_symm _ (iF (by fun_prop))).trans ?_⟩
    --> ⊢ ∫ (y : Space) (x : Space), e (x, y).1 * g (x, y).2 * F (x, y) = ∫ (b : Space), g b * u b
    congr 1; ext b; rw [← hu, ← integral_const_mul]; congr 1; ext a; /-> b a : Space  ⊢ e (a, b).1 * g (a, b).2 * F (a, b) = g b * (e a * F (a, b)) -/ ring
  have B {g : Space → ℝ} (h : Continuous g) : HasInt (fun p : Space × Space => g p.1 * e p.2 * F p) (∫ a, g a * v a) := by
    refine ⟨iF (by fun_prop), (integral_prod _ (iF (by fun_prop))).trans ?_⟩
    --> ⊢ ∫ (x : Space) (y : Space), g (x, y).1 * e (x, y).2 * F (x, y) = ∫ (a : Space), g a * v a
    congr 1; ext b; rw [← hv, ← integral_const_mul]; congr 1; ext a; /-> b a : Space  ⊢ g (b, a).1 * e (b, a).2 * F (b, a) = g b * (e a * F (b, a)) -/ ring
  have iu {g : Space → ℝ} (h : Continuous g) := hasInt ((h.fun_mul cu).integrable_of_hasCompactSupport su.mul_left)
  --> iu : ∀ {g : Space → ℝ}, Continuous g → HasInt (fun i => g i * u i) (∫ (x : Space), g x * u x)
  have iv {g : Space → ℝ} (h : Continuous g) := hasInt ((h.fun_mul cv).integrable_of_hasCompactSupport sv.mul_left)
  --> iv : ∀ {g : Space → ℝ}, Continuous g → HasInt (fun i => g i * v i) (∫ (x : Space), g x * v x)
  refine ⟨_, _, (iu cu).congr (fun b => by rw [hu, sq]) rfl, (iv cv).congr (fun b => by rw [hv, sq]) rfl, ?_⟩
  --> ⊢ (∫ (x : Space), u x * u x) + ∫ (x : Space), v x * v x ≤ …
  have eu := iu ce; have ev := iv ce; have Fe := A ce
  --> eu : HasInt (fun i => e i * u i) (∫ (x : Space), e x * u x)
  --> ev : HasInt (fun i => e i * v i) (∫ (x : Space), e x * v x)
  --> Fe : HasInt (fun p => e p.1 * e p.2 * F p) (∫ (b : Space), e b * u b)
  rw [← (A ce).2] at eu Fe; rw [← (B ce).2] at ev
  --> eu : HasInt (fun i => e i * u i) (∫ (x : Space × Space), (fun p => e p.1 * e p.2 * F p) x)
  --> ev : HasInt (fun i => e i * v i) (∫ (x : Space × Space), (fun p => e p.1 * e p.2 * F p) x)
  --> Fe : HasInt (fun p => e p.1 * e p.2 * F p) (∫ (x : Space × Space), (fun p => e p.1 * e p.2 * F p) x)
  generalize (∫ p : Space × Space, e p.1 * e p.2 * F p) = c at *
  --> c : ℝ;  eu : HasInt (fun i => e i * u i) c;  ev : HasInt (fun i => e i * v i) c
  --> Fe : HasInt (fun p => e p.1 * e p.2 * F p) c
  --> ⊢ (∫ (x : Space), u x * u x) + ∫ (x : Space), v x * v x ≤ (∫ (p : Space × Space), F p ^ 2) + c ^ 2
  have FF : HasInt (fun p => F p ^ 2) _ := hasInt ((iF hF).congr (.of_forall fun p => (sq _).symm))
  --> FF : HasInt (fun p => F p ^ 2) (∫ (x : Space × Space), F x ^ 2)
  have := (((((((((FF.add ((A cu).mul (-2))).add ((B cv).mul (-2))).add (Fe.mul (2 * c))).add (he.prod (iu cu))).add
    ((iv cv).prod he)).add ((he.prod he).mul (c ^ 2))).add ((ev.prod eu).mul 2)).add ((he.prod eu).mul (-2 * c))).add
    ((ev.prod he).mul (-2 * c))).nonneg fun p =>
      (sq_nonneg (F p - e p.1 * u p.2 - v p.1 * e p.2 + c * e p.1 * e p.2)).trans_eq (by ring)
  --> this : 0 ≤ ((((∫ (x : Space × Space), F x ^ 2) + -2 * ∫ (b : Space), u b * u b) + -2 * ∫ (a : Space), v a * v a) + 2 * c * c + 1 * ∫ (x : Space), u x * u x) + (∫ (x : Space), v x * v x) * 1 + c ^ 2 * (1 * 1) + 2 * (c * c) + -2 * c * (1 * c) + -2 * c * (c * 1)
  linarith

abbrev Cf := Fin 2 → Space
def Test (ψ : Cf → ℝ) : Prop := ContDiff ℝ (⊤ : ℕ∞) ψ ∧ HasCompactSupport ψ

lemma HasInt.pair {f : Cf → ℝ} {I : ℝ} (h : HasInt f I) : HasInt (fun p : Space × Space => f ![p.1, p.2]) I := by
  have m := (volume_preserving_finTwoArrow Space).symm
  --> m : MeasurePreserving (⇑MeasurableEquiv.finTwoArrow.symm) volume volume
  exact ⟨(m.integrable_comp_emb (MeasurableEquiv.measurableEmbedding _)).2 h.1, (m.integral_comp' f).trans h.2⟩

def single (z : ℝ) (ψ : Cf → ℝ) (i : Fin 2) (x : Cf) : ℝ :=
  (∑ k, fderiv ℝ ψ x (Pi.single i (un k)) ^ 2 / 2) + (2 / 9 * z ^ 2 - z / ‖x i‖) * ψ x ^ 2

lemma two_body {z : ℝ} (hz : 0 < z) {ψ : Cf → ℝ} (h : Test ψ) (hi : ∀ i, Integrable (single z ψ i)) :
    0 ≤ (∫ x, single z ψ 0 x) + (∫ x, single z ψ 1 x) + 16 / 9 * z ^ 2 * ((∫ x, ψ x ^ 2) + (∫ x : Cf, gs z (x 0) * gs z (x 1) * ψ x) ^ 2) := by
  have c0 := h.1.continuous
  --> c0 : Continuous ψ
  have c1 := h.1.continuous_fderiv (by simp)
  --> c1 : Continuous (fderiv ℝ ψ)
  have d (x) := (h.1.differentiable (by simp) x).hasFDerivAt
  --> d : ∀ (x : Cf), HasFDerivAt ψ (fderiv ℝ ψ x) x
  have hs : HasCompactSupport fun p : Space × Space => ψ ![p.1, p.2] := h.2.comp_homeomorph Homeomorph.finTwoArrow.symm
  obtain ⟨I, J, hI, hJ, le⟩ := projections (by fun_prop) hs (gs_cont z) (gs_norm hz)
  --> I J : ℝ;  hI : HasInt (fun b => (∫ (a : Space), gs z a * ψ ![(a, b).1, (a, b).2]) ^ 2) I
  --> hJ : HasInt (fun a => (∫ (b : Space), gs z b * ψ ![(a, b).1, (a, b).2]) ^ 2) J
  --> le : I + J ≤ (∫ (p : Space × Space), ψ ![p.1, p.2] ^ 2) + (∫ (p : Space × Space), gs z p.1 * gs z p.2 * ψ ![p.1, p.2]) ^ 2
  have m (f : Cf → ℝ) : ∫ x, f x = ∫ p : Space × Space, f ![p.1, p.2] := ((volume_preserving_finTwoArrow Space).symm.integral_comp' f).symm
  have i0 := (hasInt (hi 0)).pair.1; have i1 := (hasInt (hi 1)).pair.1
  --> i0 : Integrable (fun p => single z ψ 0 ![p.1, p.2]) volume
  --> i1 : Integrable (fun p => single z ψ 1 ![p.1, p.2]) volume
  let S (i : Fin 2) := ContinuousLinearMap.single ℝ (fun _ : Fin 2 => Space) i
  have a0 := ((hasInt i0.integral_prod_right).add (hI.mul (16 / 9 * z ^ 2))).ae_nonneg <| i0.prod_left_ae.mono fun b hb =>
    hydrogen hz (f := fun a => ψ ![a, b]) (L := fun a => (fderiv ℝ ψ ![a, b]).comp (S 0))
      (fun a => (d _).comp a (((S 0).hasFDerivAt.add_const ![0, b]).congr_of_eventuallyEq (.of_forall fun a => by
        --> b : Space;  hb : Integrable (fun x => single z ψ 0 ![(x, b).1, (x, b).2]) volume;  a✝ a : Space
        --> ⊢ (fun a => ![a, b]) a = (fun x => (S 0) x + ![0, b]) a
        funext i; /-> i : Fin (Nat.succ 1)  ⊢ (fun a => ![a, b]) a i = (fun x => (S 0) x + ![0, b]) a i -/ fin_cases i <;> simp [S])))
      (by fun_prop) (slice_supp (hs.comp_homeomorph (.prodComm _ _)) b) hb
  --> a0 : 0 ≤ (∫ (x : Space) (x_1 : Space), single z ψ 0 ![(x_1, x).1, (x_1, x).2]) + 16 / 9 * z ^ 2 * I
  have a1 := ((hasInt i1.integral_prod_left).add (hJ.mul (16 / 9 * z ^ 2))).ae_nonneg <| i1.prod_right_ae.mono fun a ha =>
    hydrogen hz (f := fun b => ψ ![a, b]) (L := fun b => (fderiv ℝ ψ ![a, b]).comp (S 1))
      (fun b => (d _).comp b (((S 1).hasFDerivAt.add_const ![a, 0]).congr_of_eventuallyEq (.of_forall fun a => by
        --> a✝ : Space;  ha : Integrable (fun y => single z ψ 1 ![(a✝, y).1, (a✝, y).2]) volume;  b a : Space
        --> ⊢ (fun b => ![a✝, b]) a = (fun x => (S 1) x + ![a✝, 0]) a
        funext i; /-> i : Fin (Nat.succ 1)  ⊢ (fun b => ![a✝, b]) a i = (fun x => (S 1) x + ![a✝, 0]) a i -/ fin_cases i <;> simp [S])))
      (by fun_prop) (slice_supp hs a) ha
  --> a1 : 0 ≤ (∫ (x : Space) (y : Space), single z ψ 1 ![(x, y).1, (x, y).2]) + 16 / 9 * z ^ 2 * J
  rw [← integral_prod_symm _ i0, ← Measure.volume_eq_prod] at a0; rw [← integral_prod _ i1, ← Measure.volume_eq_prod] at a1
  --> a0 : 0 ≤ ∫ (z_1 : Space × Space), single z ψ 0 ![z_1.1, z_1.2] ∂volume + 16 / 9 * z ^ 2 * I
  --> a1 : 0 ≤ ∫ (z_1 : Space × Space), single z ψ 1 ![z_1.1, z_1.2] ∂volume + 16 / 9 * z ^ 2 * J
  simp only [m, Matrix.cons_val_zero, Matrix.cons_val_one]
  --> ⊢ 0 ≤ ((∫ (p : Space × Space), single z ψ 0 ![p.1, p.2]) + ∫ (p : Space × Space), single z ψ 1 ![p.1, p.2]) + 16 / 9 * z ^ 2 * ((∫ (p : Space × Space), ψ ![p.1, p.2] ^ 2) + (∫ (p : Space × Space), gs z p.1 * gs z p.2 * ψ ![p.1, p.2]) ^ 2)
  nlinarith [mul_le_mul_of_nonneg_left le (sq_nonneg z)]

end DM
end

/-! ## Integrals in Kinoshita's coordinates -/
noncomputable section
namespace DM
open MeasureTheory Real Set
open scoped ENNReal

def ss (x : Cf) : ℝ := ‖x 0‖ + ‖x 1‖
def pp (x : Cf) : ℝ := ‖x 1 - x 0‖ / ss x
def qq (x : Cf) : ℝ := (‖x 0‖ - ‖x 1‖) / ‖x 1 - x 0‖
def jac (x : Cf) : ℝ := ‖x 0‖ * ‖x 1‖ * ‖x 1 - x 0‖
def box : Set (ℝ × ℝ) := Ioo 0 (π / 2) ×ˢ Ioo (-π) π
def ell (t : ℝ × ℝ) : ℝ × ℝ := (-2⁻¹ * (1 + cos t.2 * (cos t.1)⁻¹), 2⁻¹ * (sin t.1 * sin t.2 * (cos t.1)⁻¹))
def cx (w : ℝ × ℝ) : ℂ := ⟨w.1, w.2⟩

lemma box_cos {t : ℝ × ℝ} (h : t ∈ box) : 0 < cos t.1 ∧ cos t.1 < 1 ∧ 0 < sin t.1 := by
  have s : 0 < sin t.1 := sin_pos_of_pos_of_lt_pi h.1.1 (by linarith [h.1.2, pi_pos])
  exact ⟨cos_pos_of_mem_Ioo ⟨by linarith [h.1.1, pi_pos], h.1.2⟩, by nlinarith [sin_sq_add_cos_sq t.1], s⟩

lemma cx_sq (w : ℝ × ℝ) : ‖cx w‖ ^ 2 = w.1 ^ 2 + w.2 ^ 2 ∧ ‖cx w + 1‖ ^ 2 = (w.1 + 1) ^ 2 + w.2 ^ 2 := by
  simp only [Complex.sq_norm, Complex.normSq_apply]; /-> ⊢ (cx w).re * (cx w).re + (cx w).im * (cx w).im = w.1 ^ 2 + w.2 ^ 2 ∧ (cx w + 1).re * (cx w + 1).re + (cx w + 1).im * (cx w + 1).im = (w.1 + 1) ^ 2 + w.2 ^ 2 -/ simp [cx, sq]

lemma ell_norm {t : ℝ × ℝ} (h : t ∈ box) :
    ‖cx (ell t)‖ = ((cos t.1)⁻¹ + cos t.2) / 2 ∧ ‖cx (ell t) + 1‖ = ((cos t.1)⁻¹ - cos t.2) / 2 := by
  obtain ⟨c0, c1, -⟩ := box_cos h
  --> c0 : 0 < cos t.1;  c1 : cos t.1 < 1
  have := (one_lt_inv₀ c0).2 c1
  --> this : 1 < (cos t.1)⁻¹
  constructor <;> rw [← sq_eq_sq₀ (norm_nonneg _) (by linarith [neg_one_le_cos t.2, cos_le_one t.2])] <;>
    simp only [cx_sq, ell, mul_pow, sin_sq] <;> field_simp <;> ring

lemma ell_inj : InjOn ell box := by
  intro a ha b hb e
  --> a : ℝ × ℝ;  ha : a ∈ box;  b : ℝ × ℝ;  hb : b ∈ box;  e : ell a = ell b  ⊢ a = b
  obtain ⟨a1, a2⟩ := ell_norm ha; obtain ⟨b1, b2⟩ := ell_norm hb
  --> a1 : ‖cx (ell a)‖ = ((cos a.1)⁻¹ + cos a.2) / 2;  a2 : ‖cx (ell a) + 1‖ = ((cos a.1)⁻¹ - cos a.2) / 2
  --> b1 : ‖cx (ell b)‖ = ((cos b.1)⁻¹ + cos b.2) / 2;  b2 : ‖cx (ell b) + 1‖ = ((cos b.1)⁻¹ - cos b.2) / 2
  rw [e] at a1 a2
  --> a1 : ‖cx (ell b)‖ = ((cos a.1)⁻¹ + cos a.2) / 2;  a2 : ‖cx (ell b) + 1‖ = ((cos a.1)⁻¹ - cos a.2) / 2
  have h1 : a.1 = b.1 := injOn_cos ⟨ha.1.1.le, by linarith [ha.1.2, pi_pos]⟩ ⟨hb.1.1.le, by linarith [hb.1.2, pi_pos]⟩ (inv_inj.1 (by linarith))
  obtain ⟨c0, -, s0⟩ := box_cos hb
  --> c0 : 0 < cos b.1;  s0 : 0 < sin b.1
  have h2 : sin a.2 = sin b.2 := by simpa [ell, h1, c0.ne', s0.ne'] using congrArg Prod.snd e
  have := congrArg Angle.toReal (Angle.cos_sin_inj (by linarith) h2)
  --> this : (↑a.2).toReal = (↑b.2).toReal
  rw [Angle.toReal_coe_eq_self_iff.2 ⟨ha.2.1, ha.2.2.le⟩, Angle.toReal_coe_eq_self_iff.2 ⟨hb.2.1, hb.2.2.le⟩] at this
  --> this : a.2 = b.2
  exact Prod.ext h1 this

lemma ell_surj {w : ℝ × ℝ} (h : w.2 ≠ 0) : w ∈ ell '' box := by
  obtain ⟨ha, hb⟩ := cx_sq w
  --> ha : ‖cx w‖ ^ 2 = w.1 ^ 2 + w.2 ^ 2;  hb : ‖cx w + 1‖ ^ 2 = (w.1 + 1) ^ 2 + w.2 ^ 2
  have a0 := norm_nonneg (cx w); have b0 := norm_nonneg (cx w + 1)
  --> a0 : 0 ≤ ‖cx w‖;  b0 : 0 ≤ ‖cx w + 1‖
  generalize ‖cx w‖ = a at *; generalize ‖cx w + 1‖ = b at *
  --> a : ℝ;  ha : a ^ 2 = w.1 ^ 2 + w.2 ^ 2;  a0 : 0 ≤ a;  b : ℝ;  hb : b ^ 2 = (w.1 + 1) ^ 2 + w.2 ^ 2
  --> b0 : 0 ≤ b
  have y : 0 < w.2 ^ 2 := by positivity
  have a1 := abs_lt_of_sq_lt_sq' (by linarith : w.1 ^ 2 < a ^ 2) a0
  --> a1 : -a < w.1 ∧ w.1 < a
  have b1 := abs_lt_of_sq_lt_sq' (by linarith : (w.1 + 1) ^ 2 < b ^ 2) b0
  --> b1 : -b < w.1 + 1 ∧ w.1 + 1 < b
  have s : 1 < a + b := by linarith
  have d1 := abs_lt_of_sq_lt_sq' (by linarith : a ^ 2 < (b + 1) ^ 2) (by linarith)
  --> d1 : -(b + 1) < a ∧ a < b + 1
  have d2 := abs_lt_of_sq_lt_sq' (by linarith : b ^ 2 < (a + 1) ^ 2) (by linarith)
  --> d2 : -(a + 1) < b ∧ b < a + 1
  have p0 : 0 < (a + b)⁻¹ := by positivity
  have p1 := inv_lt_one_of_one_lt₀ s
  --> p1 : (a + b)⁻¹ < 1
  obtain ⟨u, hu, cu⟩ : ∃ u ∈ Ioo 0 (π / 2), cos u = (a + b)⁻¹ :=
    ⟨_, ⟨arccos_pos.2 p1, arccos_lt_pi_div_two.2 p0⟩, cos_arccos (by linarith) p1.le⟩
  obtain ⟨v, hv, cv⟩ : ∃ v ∈ Ioo 0 π, cos v = a - b :=
    ⟨arccos (a - b), ⟨arccos_pos.2 (by linarith), arccos_lt_pi.2 (by linarith)⟩, cos_arccos (by linarith) (by linarith)⟩
  have m1 : (u, v) ∈ box := ⟨hu, by simp only; linarith [hv.1, pi_pos], hv.2⟩
  have m2 : (u, -v) ∈ box := ⟨hu, by simpa using hv.2, by simp only; /-> ⊢ -v < π -/ linarith [hv.1, pi_pos]⟩
  obtain ⟨k1, k2⟩ := cx_sq (ell (u, v))
  --> k1 : ‖cx (ell (u, v))‖ ^ 2 = (ell (u, v)).1 ^ 2 + (ell (u, v)).2 ^ 2
  --> k2 : ‖cx (ell (u, v)) + 1‖ ^ 2 = ((ell (u, v)).1 + 1) ^ 2 + (ell (u, v)).2 ^ 2
  simp only [ell_norm m1, cu, cv, inv_inv] at k1 k2
  --> k1 : ((a + b + (a - b)) / 2) ^ 2 = (ell (u, v)).1 ^ 2 + (ell (u, v)).2 ^ 2
  --> k2 : ((a + b - (a - b)) / 2) ^ 2 = ((ell (u, v)).1 + 1) ^ 2 + (ell (u, v)).2 ^ 2
  have e1 : (ell (u, v)).1 = w.1 := by linarith
  rw [e1] at k1
  --> k1 : ((a + b + (a - b)) / 2) ^ 2 = w.1 ^ 2 + (ell (u, v)).2 ^ 2
  rcases sq_eq_sq_iff_eq_or_eq_neg.1 (by linarith : (ell (u, v)).2 ^ 2 = w.2 ^ 2) with e2 | e2
  --> e2 : (ell (u, v)).2 = w.2
  · exact ⟨_, m1, Prod.ext e1 e2⟩
  --> e2 : (ell (u, v)).2 = -w.2
  · refine ⟨_, m2, Prod.ext ?_ ?_⟩ <;> simp only [ell, cos_neg, sin_neg] at e1 e2 ⊢ <;> linarith

lemma box_meas : MeasurableSet box := measurableSet_Ioo.prod measurableSet_Ioo

lemma elliptic (H : ℝ → ℝ → ℝ≥0∞) :
    ∫⁻ w : ℂ, ENNReal.ofReal ((‖w‖ + ‖w + 1‖) * ‖w‖ * ‖w + 1‖)⁻¹ * H (‖w‖ + ‖w + 1‖)⁻¹ (‖w‖ - ‖w + 1‖) = ∫⁻ t in box, H (cos t.1) (cos t.2) := by
  have d (t : ℝ × ℝ) (h : t ∈ box) : DifferentiableAt ℝ ell t ∧ (fderiv ℝ ell t).det =
      -((cos t.1)⁻¹ * (((cos t.1)⁻¹ + cos t.2) / 2) * (((cos t.1)⁻¹ - cos t.2) / 2)) := by
    have c0 := (box_cos h).1.ne'
    --> c0 : cos t.1 ≠ 0
    have f := hasFDerivAt_fst (𝕜 := ℝ) (p := t); have s := hasFDerivAt_snd (𝕜 := ℝ) (p := t)
    --> f : HasFDerivAt Prod.fst (ContinuousLinearMap.fst ℝ ℝ ℝ) t
    --> s : HasFDerivAt Prod.snd (ContinuousLinearMap.snd ℝ ℝ ℝ) t
    have i := (hasDerivAt_inv c0).comp_hasFDerivAt t f.cos
    --> i : HasFDerivAt ((fun y => y⁻¹) ∘ fun x => cos x.1) (-(cos t.1 ^ 2)⁻¹ • -sin t.1 • ContinuousLinearMap.fst ℝ ℝ ℝ) t
    have : HasFDerivAt ell _ t := (((s.cos.fun_mul i).const_add 1).const_mul (-2⁻¹)).prodMk (((f.sin.fun_mul s.sin).fun_mul i).const_mul 2⁻¹)
    refine ⟨this.differentiableAt, ?_⟩
    --> ⊢ (fderiv ℝ ell t).det = -((cos t.1)⁻¹ * (((cos t.1)⁻¹ + cos t.2) / 2) * (((cos t.1)⁻¹ - cos t.2) / 2))
    rw [this.fderiv, ContinuousLinearMap.det, ← LinearMap.det_toMatrix (Module.Basis.finTwoProd ℝ), Matrix.det_fin_two]
    simp [LinearMap.toMatrix_apply]; field_simp; ring_nf; simp only [sin_sq]; /-> ⊢ -(cos t.2 ^ 2 * (1 - cos t.1 ^ 2)) - (1 - cos t.1 ^ 2) * (1 - cos t.2 ^ 2) - (1 - cos t.2 ^ 2) * cos t.1 ^ 2 = -1 + cos t.2 ^ 2 * cos t.1 ^ 2 -/ ring
  have ae : ∀ᵐ w : ℝ × ℝ, w ∈ ell '' box := (Measure.quasiMeasurePreserving_snd.ae (Measure.ae_ne volume 0)).mono fun w => ell_surj
  rw [← Complex.volume_preserving_equiv_real_prod.symm.lintegral_comp_emb (MeasurableEquiv.measurableEmbedding _)]
  --> ⊢ ∫⁻ (a : ℝ × ℝ), ENNReal.ofReal ((‖Complex.measurableEquivRealProd.symm a‖ + ‖Complex.measurableEquivRealProd.symm a + 1‖) * ‖Complex.measurableEquivRealProd.symm a‖ * ‖Complex.measurableEquivRealProd.symm a + 1‖)⁻¹ * H (‖Complex.measurableEquivRealProd.symm a‖ + ‖Complex.measurableEquivRealProd.symm a + 1‖)⁻¹ (‖Complex.measurableEquivRealProd.symm a‖ - ‖Complex.measurableEquivRealProd.symm a + 1‖) ∂volume = …
  conv_lhs => rw [← Measure.restrict_eq_self_of_ae_mem ae]
  --> ⊢ ∫⁻ (a : ℝ × ℝ) in ell '' box, … ∂volume = …
  rw [lintegral_image_eq_lintegral_abs_det_fderiv_mul volume box_meas (fun t h => (d t h).1.hasFDerivAt.hasFDerivWithinAt) ell_inj]
  --> ⊢ ∫⁻ (x : ℝ × ℝ) in box, ENNReal.ofReal |(fderiv ℝ ell x).det| * (ENNReal.ofReal ((‖… (ell x)‖ + ‖… (ell x) + 1‖) * ‖… (ell x)‖ * ‖… (ell x) + 1‖)⁻¹ * H (‖… (ell x)‖ + ‖… (ell x) + 1‖)⁻¹ (‖… (ell x)‖ - ‖… (ell x) + 1‖)) = …
  refine setLIntegral_congr_fun box_meas fun t h => ?_
  --> t : ℝ × ℝ;  h : t ∈ box
  --> ⊢ ENNReal.ofReal |(fderiv ℝ ell t).det| * (ENNReal.ofReal ((‖… (ell t)‖ + ‖… (ell t) + 1‖) * ‖… (ell t)‖ * ‖… (ell t) + 1‖)⁻¹ * H (‖… (ell t)‖ + ‖… (ell t) + 1‖)⁻¹ (‖… (ell t)‖ - ‖… (ell t) + 1‖)) = H (cos t.1) (cos t.2)
  obtain ⟨c0, c1, -⟩ := box_cos h
  --> c0 : 0 < cos t.1;  c1 : cos t.1 < 1
  have := (one_lt_inv₀ c0).2 c1
  --> this : 1 < (cos t.1)⁻¹
  have a : 0 < (cos t.1)⁻¹ + cos t.2 := by linarith [neg_one_le_cos t.2]
  have b : 0 < (cos t.1)⁻¹ - cos t.2 := by linarith [cos_le_one t.2]
  have e (w) : Complex.measurableEquivRealProd.symm w = cx w := rfl
  have e1 (a b : ℝ) : (a + b) / 2 + (a - b) / 2 = a := by ring
  have e2 (a b : ℝ) : (a + b) / 2 - (a - b) / 2 = b := by ring
  simp only [e, ell_norm h, (d t h).2, e1, e2]
  --> ⊢ ENNReal.ofReal |(-((cos t.1)⁻¹ * (((cos t.1)⁻¹ + cos t.2) / 2) * (((cos t.1)⁻¹ - cos t.2) / 2)))| * (ENNReal.ofReal ((cos t.1)⁻¹ * (((cos t.1)⁻¹ + cos t.2) / 2) * (((cos t.1)⁻¹ - cos t.2) / 2))⁻¹ * H (cos t.1)⁻¹⁻¹ (cos t.2)) = H (cos t.1) (cos t.2)
  rw [← mul_assoc, ← ENNReal.ofReal_mul (abs_nonneg _), abs_neg, abs_of_pos (by positivity), mul_inv_cancel₀ (by positivity)]; /-> ⊢ ENNReal.ofReal 1 * H (cos t.1)⁻¹⁻¹ (cos t.2) = H (cos t.1) (cos t.2) -/ simp

lemma lint_cmul {y : ℂ} (hy : y ≠ 0) (f : ℂ → ℝ≥0∞) : ∫⁻ z, f z = ∫⁻ w, ENNReal.ofReal (‖y‖ ^ 2) * f (y * w) := by
  have := lintegral_image_eq_lintegral_abs_det_fderiv_mul volume MeasurableSet.univ (f := fun w => y * w)
    (fun w _ => (ContinuousLinearMap.mul ℝ ℂ y).hasFDerivAt.hasFDerivWithinAt) (mul_right_injective₀ hy).injOn f
  --> this : ∫⁻ (x : ℂ) in (fun w => y * w) '' univ, f x = ∫⁻ (x : ℂ) in univ, ENNReal.ofReal |((ContinuousLinearMap.mul ℝ ℂ) y).det| * f (y * x)
  have d : (ContinuousLinearMap.mul ℝ ℂ y).det = ‖y‖ ^ 2 := by
    rw [Complex.sq_norm, ← Algebra.norm_complex_apply]; /-> ⊢ ((ContinuousLinearMap.mul ℝ ℂ) y).det = (Algebra.norm ℝ) y -/ rfl
  simpa [d, (mul_left_surjective₀ hy).range_eq] using this

lemma lint_radial {c : ℝ} (hc : 0 < c) {f : ℝ → ℝ≥0∞} (hf : Measurable f) :
    ∫⁻ y : ℂ, ENNReal.ofReal (c / ‖y‖) * f (c * ‖y‖) = ENNReal.ofReal (2 * π) * ∫⁻ s in Ioi 0, f s := by
  have := lintegral_image_eq_lintegral_abs_deriv_mul (measurableSet_Ioi (a := 0)) (f := fun w => c * w)
    (fun w _ => ((hasDerivAt_id' w).const_mul c).hasDerivWithinAt) (mul_right_injective₀ hc.ne').injOn f
  --> this : ∫⁻ (x : ℝ) in (fun w => c * w) '' Ioi 0, f x = ∫⁻ (x : ℝ) in Ioi 0, ENNReal.ofReal |c * 1| * f (c * x)
  rw [image_mul_left_Ioi hc, mul_zero, mul_one, abs_of_pos hc] at this
  --> this : ∫⁻ (x : ℝ) in Ioi 0, f x = ∫⁻ (x : ℝ) in Ioi 0, ENNReal.ofReal c * f (c * x)
  rw [← Complex.lintegral_comp_polarCoord_symm, setLIntegral_congr_fun (g := fun p => ENNReal.ofReal c * f (c * p.1)) polarCoord.open_target.measurableSet,
    polarCoord_target, Measure.volume_eq_prod, setLIntegral_prod_symm _ (by fun_prop)]
  --> ⊢ ∫⁻ (y : ℝ) in Ioo (-π) π, ∫⁻ (x : ℝ) in Ioi 0, ENNReal.ofReal c * f (c * (x, y).1) = …
  · simp only [← this]; /-> ⊢ ∫⁻ (y : ℝ) in Ioo (-π) π, ∫⁻ (x : ℝ) in Ioi 0, f x = ENNReal.ofReal (2 * π) * ∫⁻ (x : ℝ) in Ioi 0, f x -/ simp [← two_mul, mul_comm]
  --> ⊢ EqOn (fun p => ENNReal.ofReal p.1 • (ENNReal.ofReal (c / ‖↑Complex.polarCoord.symm p‖) * f (c * ‖↑Complex.polarCoord.symm p‖))) (fun p => ENNReal.ofReal c * f (c * p.1)) polarCoord.target
  · intro p hp
    --> p : ℝ × ℝ;  hp : p ∈ polarCoord.target
    --> ⊢ (fun p => ENNReal.ofReal p.1 • (ENNReal.ofReal (c / ‖↑Complex.polarCoord.symm p‖) * f (c * ‖↑Complex.polarCoord.symm p‖))) p = (fun p => ENNReal.ofReal c * f (c * p.1)) p
    have h : 0 < p.1 := hp.1
    simp only [Complex.norm_polarCoord_symm, abs_of_pos h, smul_eq_mul]
    --> ⊢ ENNReal.ofReal p.1 * (ENNReal.ofReal (c / p.1) * f (c * p.1)) = ENNReal.ofReal c * f (c * p.1)
    rw [← mul_assoc, ← ENNReal.ofReal_mul h.le, mul_div_cancel₀ _ h.ne']

lemma lint_coords {G : ℝ × ℝ × ℝ → ℝ≥0∞} (hG : Measurable G) : ∫⁻ x, ENNReal.ofReal (jac x)⁻¹ * G (ss x, pp x, qq x) =
    ∫⁻ t in box, ENNReal.ofReal (2 * π) * ∫⁻ s in Ioi 0, G (s, cos t.1, cos t.2) := by
  let e := Complex.orthonormalBasisOneI.repr
  have me : MeasurePreserving e := e.measurePreserving
  have m : MeasurePreserving (fun p : ℂ × ℂ => ![e p.1, e (p.1 + p.2)]) (volume.prod volume) volume :=
    ((volume_preserving_finTwoArrow Space).symm.comp (me.prod me)).comp (measurePreserving_prod_add volume volume)
  unfold jac pp qq ss
  --> ⊢ ∫⁻ (x : Cf), ENNReal.ofReal (‖x 0‖ * ‖x 1‖ * ‖x 1 - x 0‖)⁻¹ * G (‖x 0‖ + ‖x 1‖, ‖x 1 - x 0‖ / (‖x 0‖ + ‖x 1‖), (‖x 0‖ - ‖x 1‖) / ‖x 1 - x 0‖) = …
  rw [← m.lintegral_comp (by fun_prop), ← elliptic fun p q => ENNReal.ofReal (2 * π) * ∫⁻ s in Ioi 0, G (s, p, q)]
  simp only [Matrix.cons_val_zero, Matrix.cons_val_one, ← map_sub, e.norm_map, add_sub_cancel_left]
  --> ⊢ ∫⁻ (a : ℂ × ℂ), ENNReal.ofReal (‖a.1‖ * ‖a.1 + a.2‖ * ‖a.2‖)⁻¹ * G (‖a.1‖ + ‖a.1 + a.2‖, ‖a.2‖ / (‖a.1‖ + ‖a.1 + a.2‖), (‖a.1‖ - ‖a.1 + a.2‖) / ‖a.2‖) ∂volume.prod volume = ∫⁻ (w : ℂ), ENNReal.ofReal ((‖w‖ + ‖w + 1‖) * ‖w‖ * ‖w + 1‖)⁻¹ * (ENNReal.ofReal (2 * π) * ∫⁻ (s : ℝ) in Ioi 0, G (s, (‖w‖ + ‖w + 1‖)⁻¹, ‖w‖ - ‖w + 1‖))
  rw [lintegral_prod_symm _ (Measurable.aemeasurable (by fun_prop))]
  --> ⊢ ∫⁻ (y : ℂ) (x : ℂ), ENNReal.ofReal (‖(x, y).1‖ * ‖(x, y).1 + (x, y).2‖ * ‖(x, y).2‖)⁻¹ * G (‖(x, y).1‖ + ‖(x, y).1 + (x, y).2‖, ‖(x, y).2‖ / (‖(x, y).1‖ + ‖(x, y).1 + (x, y).2‖), (‖(x, y).1‖ - ‖(x, y).1 + (x, y).2‖) / ‖(x, y).2‖) = …
  refine (lintegral_congr_ae ((Measure.ae_ne volume 0).mono fun y hy => lint_cmul hy _)).trans ?_
  --> ⊢ ∫⁻ (a : ℂ) (w : ℂ), ENNReal.ofReal (‖a‖ ^ 2) * (ENNReal.ofReal (‖(a * w, a).1‖ * ‖(a * w, a).1 + (a * w, a).2‖ * ‖(a * w, a).2‖)⁻¹ * G (‖(a * w, a).1‖ + ‖(a * w, a).1 + (a * w, a).2‖, ‖(a * w, a).2‖ / (‖(a * w, a).1‖ + ‖(a * w, a).1 + (a * w, a).2‖), (‖(a * w, a).1‖ - ‖(a * w, a).1 + (a * w, a).2‖) / ‖(a * w, a).2‖)) = …
  rw [lintegral_lintegral_swap (Measurable.aemeasurable (by fun_prop))]
  --> ⊢ ∫⁻ (y : ℂ) (x : ℂ), ENNReal.ofReal (‖x‖ ^ 2) * (ENNReal.ofReal (‖(x * y, x).1‖ * ‖(x * y, x).1 + (x * y, x).2‖ * ‖(x * y, x).2‖)⁻¹ * G (‖(x * y, x).1‖ + ‖(x * y, x).1 + (x * y, x).2‖, ‖(x * y, x).2‖ / (‖(x * y, x).1‖ + ‖(x * y, x).1 + (x * y, x).2‖), (‖(x * y, x).1‖ - ‖(x * y, x).1 + (x * y, x).2‖) / ‖(x * y, x).2‖)) = …
  refine lintegral_congr_ae ?_
  --> ⊢ (fun y => ∫⁻ (x : ℂ), …) =ᵐ[volume] fun w => …
  filter_upwards [Measure.ae_ne volume 0, Measure.ae_ne volume (-1)] with w h0 h1
  --> w : ℂ;  h0 : w ≠ 0;  h1 : w ≠ -1
  --> ⊢ ∫⁻ (x : ℂ), ENNReal.ofReal (‖x‖ ^ 2) * (ENNReal.ofReal (‖x * w‖ * ‖x * w + x‖ * ‖x‖)⁻¹ * G (‖x * w‖ + ‖x * w + x‖, ‖x‖ / (‖x * w‖ + ‖x * w + x‖), (‖x * w‖ - ‖x * w + x‖) / ‖x‖)) = …
  have a : 0 < ‖w‖ := by positivity
  have b : 0 < ‖w + 1‖ := norm_pos_iff.2 fun h => h1 (by linear_combination h)
  rw [← lint_radial (add_pos a b) (by fun_prop), ← lintegral_const_mul' _ _ ENNReal.ofReal_ne_top]
  --> ⊢ … = ∫⁻ (a : ℂ), … * (ENNReal.ofReal ((‖w‖ + ‖w + 1‖) / ‖a‖) * G ((‖w‖ + ‖w + 1‖) * ‖a‖, (‖w‖ + ‖w + 1‖)⁻¹, ‖w‖ - ‖w + 1‖))
  refine lintegral_congr_ae ((Measure.ae_ne volume 0).mono fun y hy => ?_)
  --> y : ℂ;  hy : y ≠ 0  ⊢ (fun x => …) y = (fun a => …) y
  have c : 0 < ‖y‖ := by positivity
  simp only [← mul_add_one y, norm_mul]
  --> ⊢ ENNReal.ofReal (‖y‖ ^ 2) * (ENNReal.ofReal (‖y‖ * ‖w‖ * (‖y‖ * ‖w + 1‖) * ‖y‖)⁻¹ * G (‖y‖ * ‖w‖ + ‖y‖ * ‖w + 1‖, ‖y‖ / (‖y‖ * ‖w‖ + ‖y‖ * ‖w + 1‖), (‖y‖ * ‖w‖ - ‖y‖ * ‖w + 1‖) / ‖y‖)) = … * (ENNReal.ofReal ((‖w‖ + ‖w + 1‖) / ‖y‖) * G ((‖w‖ + ‖w + 1‖) * ‖y‖, (‖w‖ + ‖w + 1‖)⁻¹, ‖w‖ - ‖w + 1‖))
  rw [← mul_assoc (ENNReal.ofReal _), ← mul_assoc (ENNReal.ofReal _), ← ENNReal.ofReal_mul (by positivity), ← ENNReal.ofReal_mul (by positivity)]
  --> ⊢ ENNReal.ofReal (‖y‖ ^ 2 * …) * … = ENNReal.ofReal (((‖w‖ + ‖w + 1‖) * ‖w‖ * ‖w + 1‖)⁻¹ * ((‖w‖ + ‖w + 1‖) / ‖y‖)) * …
  congr 2
  --> ⊢ ‖y‖ ^ 2 * … = ((‖w‖ + ‖w + 1‖) * ‖w‖ * ‖w + 1‖)⁻¹ * ((‖w‖ + ‖w + 1‖) / ‖y‖)
  · field_simp
  --> ⊢ (‖y‖ * ‖w‖ + ‖y‖ * ‖w + 1‖, ‖y‖ / (‖y‖ * ‖w‖ + ‖y‖ * ‖w + 1‖), (‖y‖ * ‖w‖ - ‖y‖ * ‖w + 1‖) / ‖y‖) = ((‖w‖ + ‖w + 1‖) * ‖y‖, (‖w‖ + ‖w + 1‖)⁻¹, ‖w‖ - ‖w + 1‖)
  · refine Prod.ext ?_ (Prod.ext ?_ ?_) <;> simp only <;> field_simp

/-- The integral of a product separates. -/
lemma separate {f a b : ℝ → ℝ} (mf : Measurable f) (hf : IntegrableOn f (Ioi 0)) (ha : Continuous a) (hb : Continuous b) :
    HasInt (fun x => f (ss x) * (a (pp x) * b (qq x)) / jac x)
      (2 * π * ((∫ s in Ioi 0, f s) * ((∫ t in 0..π / 2, a (cos t)) * ∫ t in -π..π, b (cos t)))) := by
  have m1 : Measurable fun x => (ss x, pp x, qq x) := by unfold pp qq ss; /-> ⊢ Measurable fun x => (‖x 0‖ + ‖x 1‖, ‖x 1 - x 0‖ / (‖x 0‖ + ‖x 1‖), (‖x 0‖ - ‖x 1‖) / ‖x 1 - x 0‖) -/ fun_prop
  have m2 : Measurable fun t : ℝ × ℝ × ℝ => (t.1, cos t.2.1, cos t.2.2) := by fun_prop
  have m3 : Measurable fun x => ENNReal.ofReal (jac x)⁻¹ := by unfold jac; /-> ⊢ Measurable fun x => ENNReal.ofReal (‖x 0‖ * ‖x 1‖ * ‖x 1 - x 0‖)⁻¹ -/ fun_prop
  have eq : (volume.withDensity fun x => ENNReal.ofReal (jac x)⁻¹).map (fun x => (ss x, pp x, qq x)) =
      ENNReal.ofReal (2 * π) • ((volume.restrict (Ioi 0)).prod (volume.restrict box)).map fun t => (t.1, cos t.2.1, cos t.2.2) := by
    refine Measure.ext_of_lintegral _ fun G hG => ?_
    --> G : ℝ × ℝ × ℝ → ℝ≥0∞;  hG : Measurable G  ⊢ ∫⁻ (a : ℝ × ℝ × ℝ), G a ∂… = ∫⁻ (a : ℝ × ℝ × ℝ), G a ∂…
    rw [lintegral_map hG m1, lintegral_smul_measure, lintegral_map hG m2, lintegral_withDensity_eq_lintegral_mul _ m3 (by fun_prop),
      lintegral_prod_symm _ (Measurable.aemeasurable (by fun_prop)), smul_eq_mul, ← lintegral_const_mul' _ _ ENNReal.ofReal_ne_top]
    --> ⊢ ∫⁻ (a : Cf), ((fun x => ENNReal.ofReal (jac x)⁻¹) * fun a => G (ss a, pp a, qq a)) a ∂volume = ∫⁻ (a : ℝ × ℝ) in box, ENNReal.ofReal (2 * π) * ∫⁻ (x : ℝ) in Ioi 0, G ((x, a).1, cos (x, a).2.1, cos (x, a).2.2)
    exact lint_coords hG
  rw [box, Measure.volume_eq_prod, ← Measure.prod_restrict] at eq
  --> eq : … = ENNReal.ofReal (2 * π) • Measure.map … ((volume.restrict (Ioi 0)).prod ((volume.restrict (Ioo 0 (π / 2))).prod (volume.restrict (Ioo (-π) π))))
  have mG : Measurable fun t : ℝ × ℝ × ℝ => f t.1 * (a t.2.1 * b t.2.2) := by fun_prop
  have j (x) (y : ℝ) : (ENNReal.ofReal (jac x)⁻¹).toReal • y = y / jac x := by
    rw [ENNReal.toReal_ofReal (by unfold jac; positivity), smul_eq_mul]; /-> ⊢ (jac x)⁻¹ * y = y / jac x -/ ring
  have i := congrArg (Integrable (fun t : ℝ × ℝ × ℝ => f t.1 * (a t.2.1 * b t.2.2)) ·) eq
  --> i : Integrable (fun t => f t.1 * (a t.2.1 * b t.2.2)) (Measure.map (fun x => (ss x, pp x, qq x)) (volume.withDensity fun x => ENNReal.ofReal (jac x)⁻¹)) = Integrable (fun t => f t.1 * (a t.2.1 * b t.2.2)) (ENNReal.ofReal (2 * π) • Measure.map (fun t => (t.1, cos t.2.1, cos t.2.2)) ((volume.restrict (Ioi 0)).prod ((volume.restrict (Ioo 0 (π / 2))).prod (volume.restrict (Ioo (-π) π)))))
  have v := congrArg (∫ t : ℝ × ℝ × ℝ, f t.1 * (a t.2.1 * b t.2.2) ∂·) eq
  --> v : ∫ (t : ℝ × ℝ × ℝ), f t.1 * (a t.2.1 * b t.2.2) ∂Measure.map (fun x => (ss x, pp x, qq x)) (volume.withDensity fun x => ENNReal.ofReal (jac x)⁻¹) = ∫ (t : ℝ × ℝ × ℝ), f t.1 * (a t.2.1 * b t.2.2) ∂ENNReal.ofReal (2 * π) • Measure.map (fun t => (t.1, cos t.2.1, cos t.2.2)) ((volume.restrict (Ioi 0)).prod ((volume.restrict (Ioo 0 (π / 2))).prod (volume.restrict (Ioo (-π) π))))
  beta_reduce at i v
  rw [integrable_map_measure mG.aestronglyMeasurable m1.aemeasurable, integrable_withDensity_iff_integrable_smul' m3 (by simp)] at i
  --> i : Integrable (fun x => (ENNReal.ofReal (jac x)⁻¹).toReal • (… ∘ fun x => (ss x, pp x, qq x)) x) volume = …
  rw [integral_smul_measure, integral_map m1.aemeasurable mG.aestronglyMeasurable, integral_map m2.aemeasurable mG.aestronglyMeasurable,
    integral_withDensity_eq_integral_toReal_smul m3 (by simp)] at v
  --> v : ∫ (x : Cf), (ENNReal.ofReal (jac x)⁻¹).toReal • (f (ss x, pp x, qq x).1 * (a (ss x, pp x, qq x).2.1 * b (ss x, pp x, qq x).2.2)) ∂volume = (ENNReal.ofReal (2 * π)).toReal • ∫ (x : ℝ × ℝ × ℝ), f (x.1, cos x.2.1, cos x.2.2).1 * (a (x.1, cos x.2.1, cos x.2.2).2.1 * b (x.1, cos x.2.1, cos x.2.2).2.2) ∂(volume.restrict (Ioi 0)).prod …
  simp only [j] at i v
  --> i : Integrable (fun x => … / jac x) volume = …
  --> v : ∫ (x : Cf), f (ss x) * (a (pp x) * b (qq x)) / jac x ∂volume = (ENNReal.ofReal (2 * π)).toReal • ∫ (x : ℝ × ℝ × ℝ), f x.1 * (a (cos x.2.1) * b (cos x.2.2)) ∂…
  refine ⟨i.mpr (Integrable.smul_measure ((integrable_map_measure mG.aestronglyMeasurable m2.aemeasurable).2 ?_) ENNReal.ofReal_ne_top), v.trans ?_⟩
  --> ⊢ Integrable ((fun t => f t.1 * (a t.2.1 * b t.2.2)) ∘ fun t => (t.1, cos t.2.1, cos t.2.2)) ((volume.restrict (Ioi 0)).prod ((volume.restrict (Ioo 0 (π / 2))).prod (volume.restrict (Ioo (-π) π))))
  · exact hf.mul_prod (((ha.comp continuous_cos).integrableOn_Icc.mono_set Ioo_subset_Icc_self).mul_prod
      ((hb.comp continuous_cos).integrableOn_Icc.mono_set Ioo_subset_Icc_self))
  --> ⊢ (ENNReal.ofReal (2 * π)).toReal • ∫ (x : ℝ × ℝ × ℝ), f x.1 * (a (cos x.2.1) * b (cos x.2.2)) ∂(volume.restrict (Ioi 0)).prod ((volume.restrict (Ioo 0 (π / 2))).prod (volume.restrict (Ioo (-π) π))) = 2 * π * …
  · rw [integral_prod_mul f fun t : ℝ × ℝ => a (cos t.1) * b (cos t.2), integral_prod_mul (fun t => a (cos t)) fun t => b (cos t),
      intervalIntegral.integral_of_le (by positivity), intervalIntegral.integral_of_le (by linarith [pi_pos]),
      integral_Ioc_eq_integral_Ioo, integral_Ioc_eq_integral_Ioo, ENNReal.toReal_ofReal (by positivity), smul_eq_mul]

end DM
end

/-! ## Derivatives away from the collisions -/
noncomputable section
namespace DM
open MeasureTheory Real Set Filter Topology

abbrev Dir := Fin 2 × Fin 2
def ev (d : Dir) : Cf := Pi.single d.1 (un d.2)
def Lm (i : Fin 3) (x : Cf) : Space := ![x 0, x 1, x 1 - x 0] i
def rr (i : Fin 3) (x : Cf) : ℝ := ‖Lm i x‖
/-- No two particles collide. -/
def U (x : Cf) : Prop := ∀ i, 0 < rr i x

lemma Lm_line (i x v) (t : ℝ) : Lm i (x + t • v) = Lm i x + t • Lm i v := by
  fin_cases i <;> simp [Lm]; /-> ⊢ x 1 + t • v 1 - (x 0 + t • v 0) = x 1 - x 0 + t • (v 1 - v 0) -/ module
@[fun_prop] lemma Lm_cont (i) : Continuous (Lm i) := by unfold Lm; /-> ⊢ Continuous fun x => ![x 0, x 1, x 1 - x 0] i -/ fin_cases i <;> simp <;> fun_prop
@[fun_prop] lemma rr_cont (i) : Continuous (rr i) := by unfold rr; /-> ⊢ Continuous fun x => ‖Lm i x‖ -/ fun_prop
@[fun_prop] lemma ss_cont : Continuous ss := by unfold ss; fun_prop
lemma ss_eq (x) : ss x = rr 0 x + rr 1 x := rfl
lemma pp_eq (x) : pp x = rr 2 x / ss x := rfl
lemma qq_eq (x) : qq x = (rr 0 x - rr 1 x) / rr 2 x := rfl
lemma jac_eq (x) : jac x = rr 0 x * rr 1 x * rr 2 x := rfl
lemma U.pos {x} (h : U x) : 0 < rr 0 x ∧ 0 < rr 1 x ∧ 0 < rr 2 x ∧ 0 < ss x := ⟨h 0, h 1, h 2, add_pos (h 0) (h 1)⟩
lemma rr_le (i x) : rr i x ≤ ss x := by
  fin_cases i <;> simp [rr, Lm, ss]; /-> ⊢ ‖x 1 - x 0‖ ≤ ‖x 0‖ + ‖x 1‖ -/ linarith [norm_sub_le (x 1) (x 0)]

lemma ae_line (d : Dir) : ∀ᵐ x : Cf, ∀ t : ℝ, U (x + t • ev d) := by
  have (i : Fin 3) (k : Fin 2) : ∀ᵐ x : Cf, Lm i x k ≠ 0 := by
    let L : Cf →ₗ[ℝ] ℝ := ⟨⟨fun x => Lm i x k, fun x y => by fin_cases i <;> simp [Lm]; ring⟩, fun c x => by fin_cases i <;> simp [Lm]; /-> c : ℝ;  x : Cf  ⊢ c * (x 1).ofLp k - c * (x 0).ofLp k = c * ((x 1).ofLp k - (x 0).ofLp k) -/ ring⟩
    refine measure_eq_zero_iff_ae_notMem.1 (Measure.addHaar_submodule volume (LinearMap.ker L) fun h => ?_)
    --> h : L.ker = ⊤  ⊢ False
    have : Lm i ![-un k, un k] k = 0 := LinearMap.congr_fun (LinearMap.ker_eq_top.1 h) ![-un k, un k]
    fin_cases i <;> simp [Lm, un] at this
  filter_upwards [ae_all_iff.2 fun i => this i (d.2 + 1)] with x hx t i
  --> x : Cf;  hx : ∀ (i : Fin 3), (Lm i x).ofLp (d.2 + 1) ≠ 0;  t : ℝ;  i : Fin 3
  --> ⊢ 0 < rr i (x + t • ev d)
  refine norm_pos_iff.2 fun h => hx i ?_
  --> h : Lm i (x + t • ev d) = 0  ⊢ (Lm i x).ofLp (d.2 + 1) = 0
  have e : Lm i (ev d) (d.2 + 1) = 0 := by fin_cases i <;> fin_cases d <;> simp [Lm, ev, un]
  simpa [Lm_line, e] using congrArg (fun v : Space => v (d.2 + 1)) h
lemma ae_U : ∀ᵐ x : Cf, U x := (ae_line 0).mono fun x h => by simpa using h 0
lemma line_tendsto (x v : Cf) : Tendsto (fun t : ℝ => x + t • v) (𝓝 0) (𝓝 x) :=
  Continuous.tendsto' (by fun_prop) _ _ (by simp)

def HD (d : Dir) (f g : Cf → ℝ) : Prop := ∀ x, U x → HasDerivAt (fun t : ℝ => f (x + t • ev d)) (g x) 0
def D (d : Dir) (f : Cf → ℝ) (x : Cf) : ℝ := deriv (fun t : ℝ => f (x + t • ev d)) 0
def gam (u v : Cf → ℝ) (x : Cf) : ℝ := (∑ d, D d u x * D d v x) / 2
def lap (u : Cf → ℝ) (x : Cf) : ℝ := (∑ d, D d (D d u) x) / 2

section
variable {d : Dir} {f f' g g' : Cf → ℝ}
lemma HD.congr (h : HD d f f') (e : ∀ x, U x → f x = g x) (e' : ∀ x, U x → f' x = g' x) : HD d g g' := fun x hx => by
  --> ⊢ HasDerivAt (fun t => g (x + t • ev d)) (g' x) 0
  have : ∀ᶠ y in 𝓝 x, U y := eventually_all.2 fun i => ((rr_cont i).tendsto x).eventually_const_lt (hx i)
  exact ((h x hx).congr_deriv (e' x hx)).congr_of_eventuallyEq (((line_tendsto x _).eventually this).mono fun t ht => (e _ ht).symm)
lemma HD.to (h : HD d f f') (e' : ∀ x, U x → f' x = g' x) : HD d f g' := h.congr (fun _ _ => rfl) e'
lemma HD.add (h : HD d f f') (k : HD d g g') : HD d (fun x => f x + g x) fun x => f' x + g' x := fun x hx => (h x hx).add (k x hx)
lemma HD.mul (h : HD d f f') (k : HD d g g') : HD d (fun x => f x * g x) fun x => f' x * g x + f x * g' x :=
  fun x hx => ((h x hx).fun_mul (k x hx)).congr_deriv (by simp)
lemma HD.const (c : ℝ) : HD d (fun _ => c) fun _ => 0 := fun _ _ => hasDerivAt_const _ _
lemma HD.comp (h : HD d f f') {F F' : ℝ → ℝ} (k : ∀ x, U x → HasDerivAt F (F' (f x)) (f x)) :
    HD d (fun x => F (f x)) fun x => F' (f x) * f' x := fun x hx => (k x hx).comp_of_eq 0 (h x hx) (by simp)
lemma HD.eq (h : HD d f f') {x} (hx : U x) : D d f x = f' x := (h x hx).deriv
end

def Jet (f : Cf → ℝ) (g h : Dir → Cf → ℝ) : Prop := ∀ d, HD d f (g d) ∧ HD d (g d) (h d)

section
variable {f f' : Cf → ℝ} {g h g' h' : Dir → Cf → ℝ}
lemma Jet.congr (j : Jet f g h) (e : ∀ x, U x → f x = f' x) : Jet f' g h := fun d => ⟨(j d).1.congr e fun _ _ => rfl, (j d).2⟩
lemma Jet.const (c : ℝ) : Jet (fun _ => c) (fun _ _ => 0) fun _ _ => 0 := fun _ => ⟨.const c, .const 0⟩
lemma Jet.add (j : Jet f g h) (k : Jet f' g' h') : Jet (fun x => f x + f' x) (fun d x => g d x + g' d x) fun d x => h d x + h' d x :=
  fun d => ⟨(j d).1.add (k d).1, (j d).2.add (k d).2⟩
lemma Jet.mul (j : Jet f g h) (k : Jet f' g' h') : Jet (fun x => f x * f' x) (fun d x => g d x * f' x + f x * g' d x)
    fun d x => h d x * f' x + f x * h' d x + 2 * (g d x * g' d x) :=
  fun d => ⟨(j d).1.mul (k d).1, (((j d).2.mul (k d).1).add ((j d).1.mul (k d).2)).to fun x _ => by ring⟩
lemma Jet.comp (j : Jet f g h) {F F' F'' : ℝ → ℝ} (k : ∀ x, U x → HasDerivAt F (F' (f x)) (f x) ∧ HasDerivAt F' (F'' (f x)) (f x)) :
    Jet (fun x => F (f x)) (fun d x => F' (f x) * g d x) fun d x => F' (f x) * h d x + F'' (f x) * (g d x * g d x) :=
  fun d => ⟨(j d).1.comp fun x hx => (k x hx).1, (((j d).1.comp fun x hx => (k x hx).2).mul (j d).2).to fun x _ => by ring⟩
lemma Jet.second (j : Jet f g h) (d) : HD d (D d f) (h d) := (j d).2.congr (fun _ hx => ((j d).1.eq hx).symm) fun _ _ => rfl
end

def gg (i : Fin 3) (d : Dir) (x : Cf) : ℝ := inner ℝ (Lm i x) (Lm i (ev d)) / rr i x
def hh (i : Fin 3) (d : Dir) (x : Cf) : ℝ := (rr i (ev d) ^ 2 - gg i d x ^ 2) / rr i x

lemma jet_rr (i) : Jet (rr i) (gg i) (hh i) := by
  intro d
  --> d : Dir  ⊢ HD d (rr i) (gg i d) ∧ HD d (gg i d) (hh i d)
  have l (x) : HasDerivAt (fun t : ℝ => Lm i (x + t • ev d)) (Lm i (ev d)) 0 := by
    simpa [Lm_line] using (hasDerivAt_id' (0 : ℝ)).smul_const (Lm i (ev d))
  have a : HD d (rr i) (gg i d) := fun x hx => by
    --> x : Cf;  hx : U x  ⊢ HasDerivAt (fun t => rr i (x + t • ev d)) (gg i d x) 0
    have n : Lm i x ≠ 0 := norm_pos_iff.1 (hx i)
    simpa [rr, gg, mul_div_mul_left] using (l x).norm_sq.sqrt (by simpa using n)
  refine ⟨a, fun x hx => (((l x).inner ℝ (hasDerivAt_const _ (Lm i (ev d)))).fun_div (a x hx) (by simpa using (hx i).ne')).congr_deriv ?_⟩
  --> x : Cf;  hx : U x
  --> ⊢ ((inner ℝ (Lm i (x + 0 • ev d)) 0 + inner ℝ (Lm i (ev d)) (Lm i (ev d))) * rr i (x + 0 • ev d) - inner ℝ (Lm i (x + 0 • ev d)) (Lm i (ev d)) * gg i d x) / rr i (x + 0 • ev d) ^ 2 = hh i d x
  have := hx i
  --> this : 0 < rr i x
  simp [hh, gg]; rw [← rr]; /-> ⊢ (rr i (ev d) ^ 2 * rr i x - inner ℝ (Lm i x) (Lm i (ev d)) * (inner ℝ (Lm i x) (Lm i (ev d)) / rr i x)) / rr i x ^ 2 = (rr i (ev d) ^ 2 - (inner ℝ (Lm i x) (Lm i (ev d)) / rr i x) ^ 2) / rr i x -/ field_simp

def Gm (x : Cf) (a b c a' b' c' : ℝ) : ℝ := a * a' + b * b' + 2 * c * c'
  + (a * c' + c * a') * ((rr 0 x ^ 2 + rr 2 x ^ 2 - rr 1 x ^ 2) / (2 * rr 0 x * rr 2 x))
  + (b * c' + c * b') * ((rr 1 x ^ 2 + rr 2 x ^ 2 - rr 0 x ^ 2) / (2 * rr 1 x * rr 2 x))

lemma sum_gg {x} (hx : U x) (a b c a' b' c' : ℝ) :
    ∑ d, (a * gg 0 d x + b * gg 1 d x + c * gg 2 d x) * (a' * gg 0 d x + b' * gg 1 d x + c' * gg 2 d x) = Gm x a b c a' b' c' := by
  obtain ⟨h0, h1, h2, -⟩ := hx.pos
  --> h0 : 0 < rr 0 x;  h1 : 0 < rr 1 x;  h2 : 0 < rr 2 x
  let n (i d) := inner ℝ (Lm i x) (Lm i (ev d))
  have key (a b c a' b' c' : ℝ) : ∑ d, (a * n 0 d + b * n 1 d + c * n 2 d) * (a' * n 0 d + b' * n 1 d + c' * n 2 d) =
      a * a' * rr 0 x ^ 2 + b * b' * rr 1 x ^ 2 + 2 * c * c' * rr 2 x ^ 2 + (a * c' + c * a') * (rr 0 x ^ 2 + rr 2 x ^ 2 - rr 1 x ^ 2) / 2
        + (b * c' + c * b') * (rr 1 x ^ 2 + rr 2 x ^ 2 - rr 0 x ^ 2) / 2 := by
    simp only [rr, EuclideanSpace.norm_sq_eq, n, PiLp.inner_apply, Fintype.sum_prod_type, Fin.sum_univ_two]
    simp [Lm, ev, un]; ring
  refine Eq.trans (Finset.sum_congr rfl fun d _ => ?_) ((key (a / rr 0 x) (b / rr 1 x) (c / rr 2 x) (a' / rr 0 x) (b' / rr 1 x) (c' / rr 2 x)).trans ?_)
  --> d : Dir;  x✝ : d ∈ Finset.univ
  --> ⊢ … = (a / rr 0 x * n 0 d + b / rr 1 x * n 1 d + c / rr 2 x * n 2 d) * (a' / rr 0 x * n 0 d + b' / rr 1 x * n 1 d + c' / rr 2 x * n 2 d)
  · simp only [gg, n]; ring
  --> ⊢ a / rr 0 x * (a' / rr 0 x) * rr 0 x ^ 2 + b / rr 1 x * (b' / rr 1 x) * rr 1 x ^ 2 + 2 * (c / rr 2 x) * (c' / rr 2 x) * rr 2 x ^ 2 + (a / rr 0 x * (c' / rr 2 x) + c / rr 2 x * (a' / rr 0 x)) * (rr 0 x ^ 2 + rr 2 x ^ 2 - rr 1 x ^ 2) / 2 + (b / rr 1 x * (c' / rr 2 x) + c / rr 2 x * (b' / rr 1 x)) * (rr 1 x ^ 2 + rr 2 x ^ 2 - rr 0 x ^ 2) / 2 = Gm x a b c a' b' c'
  · unfold Gm; /-> ⊢ … = a * a' + b * b' + 2 * c * c' + (a * c' + c * a') * ((rr 0 x ^ 2 + rr 2 x ^ 2 - rr 1 x ^ 2) / (2 * rr 0 x * rr 2 x)) + (b * c' + c * b') * ((rr 1 x ^ 2 + rr 2 x ^ 2 - rr 0 x ^ 2) / (2 * rr 1 x * rr 2 x)) -/ field_simp

/-- The gradient of `f` is `a ∇r₁ + b ∇r₂ + c ∇r₁₂`, and its Laplacian is `L`. -/
def CJ (f a b c L : Cf → ℝ) : Prop :=
  ∃ g h, Jet f g h ∧ ∀ x, U x → (∀ d, g d x = a x * gg 0 d x + b x * gg 1 d x + c x * gg 2 d x) ∧ ∑ d, h d x = L x

section
variable {f a b c L f' a' b' c' L' : Cf → ℝ}
lemma CJ.congr (j : CJ f a b c L) (e : ∀ x, U x → f x = f' x ∧ a x = a' x ∧ b x = b' x ∧ c x = c' x ∧ L x = L' x) : CJ f' a' b' c' L' := by
  obtain ⟨g, h, j, k⟩ := j
  --> g h : Dir → Cf → ℝ;  j : Jet f g h
  --> k : ∀ (x : Cf), U x → (∀ (d : Dir), g d x = a x * gg 0 d x + b x * gg 1 d x + c x * gg 2 d x) ∧ ∑ d, h d x = L x
  exact ⟨g, h, j.congr fun x hx => (e x hx).1, fun x hx => by simpa only [e x hx] using k x hx⟩
lemma CJ.const (k : ℝ) : CJ (fun _ => k) (fun _ => 0) (fun _ => 0) (fun _ => 0) fun _ => 0 := ⟨_, _, .const k, by simp⟩
lemma CJ.add (j : CJ f a b c L) (k : CJ f' a' b' c' L') :
    CJ (fun x => f x + f' x) (fun x => a x + a' x) (fun x => b x + b' x) (fun x => c x + c' x) fun x => L x + L' x := by
  obtain ⟨g, h, j, e⟩ := j; obtain ⟨g', h', k, e'⟩ := k
  --> g h : Dir → Cf → ℝ;  j : Jet f g h
  --> e : ∀ (x : Cf), U x → (∀ (d : Dir), g d x = a x * gg 0 d x + b x * gg 1 d x + c x * gg 2 d x) ∧ ∑ d, h d x = L x
  --> g' h' : Dir → Cf → ℝ;  k : Jet f' g' h'
  --> e' : ∀ (x : Cf), U x → (∀ (d : Dir), g' d x = a' x * gg 0 d x + b' x * gg 1 d x + c' x * gg 2 d x) ∧ ∑ d, h' d x = L' x
  refine ⟨_, _, j.add k, fun x hx => ⟨fun d => ?_, ?_⟩⟩ <;> simp only [Finset.sum_add_distrib, e x hx, e' x hx]; /-> x : Cf;  hx : U x;  d : Dir  ⊢ a x * gg 0 d x + b x * gg 1 d x + c x * gg 2 d x + (a' x * gg 0 d x + b' x * gg 1 d x + c' x * gg 2 d x) = (a x + a' x) * gg 0 d x + (b x + b' x) * gg 1 d x + (c x + c' x) * gg 2 d x -/ ring
lemma CJ.mul (j : CJ f a b c L) (k : CJ f' a' b' c' L') :
    CJ (fun x => f x * f' x) (fun x => a x * f' x + f x * a' x) (fun x => b x * f' x + f x * b' x) (fun x => c x * f' x + f x * c' x)
      fun x => L x * f' x + f x * L' x + 2 * Gm x (a x) (b x) (c x) (a' x) (b' x) (c' x) := by
  obtain ⟨g, h, j, e⟩ := j; obtain ⟨g', h', k, e'⟩ := k
  --> g h : Dir → Cf → ℝ;  j : Jet f g h
  --> e : ∀ (x : Cf), U x → (∀ (d : Dir), g d x = a x * gg 0 d x + b x * gg 1 d x + c x * gg 2 d x) ∧ ∑ d, h d x = L x
  --> g' h' : Dir → Cf → ℝ;  k : Jet f' g' h'
  --> e' : ∀ (x : Cf), U x → (∀ (d : Dir), g' d x = a' x * gg 0 d x + b' x * gg 1 d x + c' x * gg 2 d x) ∧ ∑ d, h' d x = L' x
  refine ⟨_, _, j.mul k, fun x hx => ⟨fun d => ?_, ?_⟩⟩ <;>
    simp only [Finset.sum_add_distrib, ← Finset.mul_sum, ← Finset.sum_mul, e x hx, e' x hx, sum_gg hx]; /-> x : Cf;  hx : U x;  d : Dir  ⊢ (a x * gg 0 d x + b x * gg 1 d x + c x * gg 2 d x) * f' x + f x * (a' x * gg 0 d x + b' x * gg 1 d x + c' x * gg 2 d x) = (a x * f' x + f x * a' x) * gg 0 d x + (b x * f' x + f x * b' x) * gg 1 d x + (c x * f' x + f x * c' x) * gg 2 d x -/ ring
lemma CJ.comp (j : CJ f a b c L) (F F' F'' : ℝ → ℝ) (k : ∀ x, U x → HasDerivAt F (F' (f x)) (f x) ∧ HasDerivAt F' (F'' (f x)) (f x)) :
    CJ (fun x => F (f x)) (fun x => F' (f x) * a x) (fun x => F' (f x) * b x) (fun x => F' (f x) * c x)
      fun x => F' (f x) * L x + F'' (f x) * Gm x (a x) (b x) (c x) (a x) (b x) (c x) := by
  obtain ⟨g, h, j, e⟩ := j
  --> g h : Dir → Cf → ℝ;  j : Jet f g h
  --> e : ∀ (x : Cf), U x → (∀ (d : Dir), g d x = a x * gg 0 d x + b x * gg 1 d x + c x * gg 2 d x) ∧ ∑ d, h d x = L x
  refine ⟨_, _, j.comp k, fun x hx => ⟨fun d => ?_, ?_⟩⟩ <;> simp only [Finset.sum_add_distrib, ← Finset.mul_sum, e x hx, sum_gg hx]; /-> x : Cf;  hx : U x;  d : Dir  ⊢ F' (f x) * (a x * gg 0 d x + b x * gg 1 d x + c x * gg 2 d x) = F' (f x) * a x * gg 0 d x + F' (f x) * b x * gg 1 d x + F' (f x) * c x * gg 2 d x -/ ring
lemma CJ.eq (j : CJ f a b c L) {x} (hx : U x) : lap f x = L x / 2 ∧ gam f f x = Gm x (a x) (b x) (c x) (a x) (b x) (c x) / 2 := by
  obtain ⟨g, h, j, e⟩ := j
  --> g h : Dir → Cf → ℝ;  j : Jet f g h
  --> e : ∀ (x : Cf), U x → (∀ (d : Dir), g d x = a x * gg 0 d x + b x * gg 1 d x + c x * gg 2 d x) ∧ ∑ d, h d x = L x
  simp only [lap, gam, fun d => (j.second d).eq hx, fun d => (j d).1.eq hx, e x hx, sum_gg hx, and_self]
end

lemma cj_rr (i : Fin 3) (a b c n : ℝ) (e : ∀ v : Fin 3 → ℝ, v i = a * v 0 + b * v 1 + c * v 2)
    (h : ∀ x, (∑ d, rr i (ev d) ^ 2) - Gm x a b c a b c = n) : CJ (rr i) (fun _ => a) (fun _ => b) (fun _ => c) fun x => n / rr i x := by
  refine ⟨_, _, jet_rr i, fun x hx => ⟨fun d => e (gg · d x), ?_⟩⟩
  --> x : Cf;  hx : U x  ⊢ ∑ d, hh i d x = (fun x => n / rr i x) x
  beta_reduce
  --> ⊢ ∑ d, hh i d x = n / rr i x
  rw [← h x, ← sum_gg hx, ← Finset.sum_sub_distrib, Finset.sum_div]
  --> ⊢ ∑ d, hh i d x = ∑ i_1, (rr i (ev i_1) ^ 2 - (a * gg 0 i_1 x + b * gg 1 i_1 x + c * gg 2 i_1 x) * (a * gg 0 i_1 x + b * gg 1 i_1 x + c * gg 2 i_1 x)) / rr i x
  exact Finset.sum_congr rfl fun d _ => by rw [← e (gg · d x), hh, sq (gg i d x)]
lemma cj0 : CJ (rr 0) (fun _ => 1) (fun _ => 0) (fun _ => 0) fun x => 1 / rr 0 x :=
  cj_rr _ _ _ _ _ (by simp) fun x => by simp [Gm, Fintype.sum_prod_type, rr, Lm, ev, un]
lemma cj1 : CJ (rr 1) (fun _ => 0) (fun _ => 1) (fun _ => 0) fun x => 1 / rr 1 x :=
  cj_rr _ _ _ _ _ (by simp) fun x => by simp [Gm, Fintype.sum_prod_type, rr, Lm, ev, un]
lemma cj2 : CJ (rr 2) (fun _ => 0) (fun _ => 0) (fun _ => 1) fun x => 2 / rr 2 x := …  -- left out, as it's much like another proof

lemma inv_derivs {y : ℝ} (h : 0 < y) : HasDerivAt (·⁻¹) (-1 / y ^ 2) y ∧ HasDerivAt (fun y => -1 / y ^ 2) (2 / y ^ 3) y :=
  ⟨(hasDerivAt_inv h.ne').congr_deriv (by ring), ((hasDerivAt_const y (-1)).fun_div (hasDerivAt_pow 2 y) (by positivity)).congr_deriv (by norm_num; /-> ⊢ 2 * y / (y ^ 2) ^ 2 = 2 / y ^ 3 -/ field_simp)⟩

lemma cj_ss : CJ ss (fun _ => 1) (fun _ => 1) (fun _ => 0) fun x => ss x / (rr 0 x * rr 1 x) :=
  (cj0.add cj1).congr fun x hx => by obtain ⟨_, _, _, _⟩ := hx.pos; simp [ss_eq]; field_simp; /-> left✝² : 0 < rr 0 x;  left✝¹ : 0 < rr 1 x;  left✝ : 0 < rr 2 x;  right✝ : 0 < ss x  ⊢ rr 1 x + rr 0 x = rr 0 x + rr 1 x -/ ring
lemma cj_pp : CJ pp (fun x => -pp x / ss x) (fun x => -pp x / ss x) (fun x => 1 / ss x)
    fun x => (1 + (pp x * qq x) ^ 2) * (1 - 2 * pp x ^ 2) * ss x / (2 * jac x) :=
  (cj2.mul (cj_ss.comp (·⁻¹) (fun y => -1 / y ^ 2) (fun y => 2 / y ^ 3) fun x hx => inv_derivs hx.pos.2.2.2)).congr fun x hx => by
    obtain ⟨_, _, _, _⟩ := hx.pos
    --> left✝² : 0 < rr 0 x;  left✝¹ : 0 < rr 1 x;  left✝ : 0 < rr 2 x;  right✝ : 0 < ss x  ⊢ (long)
    refine ⟨?_, ?_, ?_, ?_, ?_⟩ <;> (try simp only [Gm, pp_eq, qq_eq, jac_eq, ss_eq]) <;> field_simp <;> ring
lemma cj_qq : CJ qq (fun x => 1 / rr 2 x) (fun x => -1 / rr 2 x) (fun x => -qq x / rr 2 x)
    fun x => -qq x * (1 + (pp x * qq x) ^ 2) * ss x / (2 * jac x * pp x) :=
  ((cj0.add ((CJ.const (-1)).mul cj1)).mul (cj2.comp (·⁻¹) (fun y => -1 / y ^ 2) (fun y => 2 / y ^ 3) fun x hx => inv_derivs (hx 2))).congr fun x hx => by
    obtain ⟨_, _, _, _⟩ := hx.pos
    --> left✝² : 0 < rr 0 x;  left✝¹ : 0 < rr 1 x;  left✝ : 0 < rr 2 x;  right✝ : 0 < ss x  ⊢ (long)
    refine ⟨?_, ?_, ?_, ?_, ?_⟩ <;> (try simp only [Gm, pp_eq, qq_eq, jac_eq, ss_eq]) <;> field_simp <;> ring

/-- `F1` and `F2` are the derivatives of `F` with respect to `log s`. -/
def Rad (F F1 F2 : ℝ → ℝ) : Prop := ∀ s, 0 < s → HasDerivAt F (F1 s / s) s ∧ HasDerivAt F1 (F2 s / s) s
lemma Rad.derivs {F F1 F2} (h : Rad F F1 F2) (x) (hx : U x) : HasDerivAt F ((fun s => F1 s / s) (ss x)) (ss x) ∧
    HasDerivAt (fun s => F1 s / s) ((fun s => (F2 s - F1 s) / s ^ 2) (ss x)) (ss x) :=
  have p := hx.pos.2.2.2
  ⟨(h _ p).1, ((h _ p).2.fun_div (hasDerivAt_id' _) p.ne').congr_deriv (by field_simp)⟩

/-- The weight of Hardy's inequality. -/
def om (x : Cf) : ℝ := ss x / (4 * jac x)

lemma U.coords {x} (hx : U x) : 0 < ss x ∧ 0 < pp x ∧ 0 < 1 + pp x * qq x ∧ 0 < 1 - pp x * qq x ∧
    rr 0 x = ss x * (1 + pp x * qq x) / 2 ∧ rr 1 x = ss x * (1 - pp x * qq x) / 2 ∧ rr 2 x = ss x * pp x := by
  obtain ⟨_, _, _, s⟩ := hx.pos
  --> left✝² : 0 < rr 0 x;  left✝¹ : 0 < rr 1 x;  left✝ : 0 < rr 2 x;  s : 0 < ss x
  have a : 1 + pp x * qq x = 2 * rr 0 x / ss x := by simp only [pp_eq, qq_eq, ss_eq]; field_simp; /-> ⊢ rr 0 x + rr 1 x + (rr 0 x - rr 1 x) = rr 0 x * 2 -/ ring
  have b : 1 - pp x * qq x = 2 * rr 1 x / ss x := by simp only [pp_eq, qq_eq, ss_eq]; field_simp; /-> ⊢ rr 0 x + rr 1 x - (rr 0 x - rr 1 x) = rr 1 x * 2 -/ ring
  rw [a, b, pp_eq]
  --> ⊢ 0 < ss x ∧ 0 < rr 2 x / ss x ∧ 0 < 2 * rr 0 x / ss x ∧ 0 < 2 * rr 1 x / ss x ∧ rr 0 x = ss x * (2 * rr 0 x / ss x) / 2 ∧ rr 1 x = ss x * (2 * rr 1 x / ss x) / 2 ∧ rr 2 x = ss x * (rr 2 x / ss x)
  exact ⟨s, by positivity, by positivity, by positivity, by field_simp, by field_simp, by field_simp⟩
lemma om_pos {x} (hx : U x) : 0 < om x := by obtain ⟨_, _, _, s⟩ := hx.pos; rw [om, jac_eq]; /-> left✝² : 0 < rr 0 x;  left✝¹ : 0 < rr 1 x;  left✝ : 0 < rr 2 x;  s : 0 < ss x  ⊢ 0 < ss x / (4 * (rr 0 x * rr 1 x * rr 2 x)) -/ positivity
lemma om_mul {x} (hx : U x) : om x * (ss x ^ 2 * (pp x * (1 - (pp x * qq x) ^ 2))) = 1 := by
  obtain ⟨_, _, _, _, e⟩ := hx.coords
  --> left✝³ : 0 < ss x;  left✝² : 0 < pp x;  left✝¹ : 0 < 1 + pp x * qq x;  left✝ : 0 < 1 - pp x * qq x
  --> e : rr 0 x = ss x * (1 + pp x * qq x) / 2 ∧ rr 1 x = ss x * (1 - pp x * qq x) / 2 ∧ rr 2 x = ss x * pp x
  simp only [om, jac_eq, e]; field_simp; /-> ⊢ 2 ^ 2 * (1 - pp x ^ 2 * qq x ^ 2) = 4 * (1 + pp x * qq x) * (1 - pp x * qq x) -/ ring

open Polynomial in
def Kb (p q : ℝ) (a b : ℝ[X]) : ℝ :=
  ((1 - 2 * p ^ 2) * a.derivative.eval p + p * (1 - p ^ 2) * a.derivative.derivative.eval p) * b.eval q
    + a.eval p / p * ((1 - q ^ 2) * b.derivative.derivative.eval q - q * b.derivative.eval q)

open Polynomial in
lemma lap_product {F F1 F2} (h : Rad F F1 F2) (a b : ℝ[X]) {x} (hx : U x) :
    lap (fun x => F (ss x) * (a.eval (pp x) * b.eval (qq x))) x = om x *
      ((F2 (ss x) + 2 * F1 (ss x)) * (pp x * (1 - (pp x * qq x) ^ 2)) * (a.eval (pp x) * b.eval (qq x))
        + F (ss x) * (1 + (pp x * qq x) ^ 2) * Kb (pp x) (qq x) a b
        + F1 (ss x) / 2 * ((pp x * qq x) ^ 2 * Kb (pp x) (qq x) a b - Kb (pp x) (qq x) (X ^ 2 * a) (X ^ 2 * b))) := by
  have P {f u v w L} (j : CJ f u v w L) (a : ℝ[X]) := j.comp (a.eval ·) (a.derivative.eval ·) (a.derivative.derivative.eval ·)
    fun x _ => ⟨a.hasDerivAt _, a.derivative.hasDerivAt _⟩
  --> P : ∀ {f u v w L : Cf → ℝ}, CJ f u v w L → ∀ (a : ℝ[X]), CJ (fun x => eval (f x) a) (fun x => eval (f x) (derivative a) * u x) (fun x => eval (f x) (derivative a) * v x) (fun x => eval (f x) (derivative a) * w x) fun x => eval (f x) (derivative a) * L x + eval (f x) (derivative (derivative a)) * Gm x (u x) (v x) (w x) (u x) (v x) (w x)
  rw [(((cj_ss.comp F (fun s => F1 s / s) (fun s => (F2 s - F1 s) / s ^ 2) h.derivs).mul ((P cj_pp a).mul (P cj_qq b))).eq hx).1]
  obtain ⟨_, _, _, _, e⟩ := hx.coords
  --> left✝³ : 0 < ss x;  left✝² : 0 < pp x;  left✝¹ : 0 < 1 + pp x * qq x;  left✝ : 0 < 1 - pp x * qq x
  --> e : rr 0 x = ss x * (1 + pp x * qq x) / 2 ∧ rr 1 x = ss x * (1 - pp x * qq x) / 2 ∧ rr 2 x = ss x * pp x
  --> ⊢ (long)
  simp only [Kb, sq (X : ℝ[X]), derivative_mul, derivative_add, derivative_X, derivative_one, eval_add, eval_mul, eval_X, eval_one, eval_zero, om, Gm, jac_eq, e]
  field_simp; ring

/-- Measurable, and bounded on bounded sets. -/
def Bd (f : Cf → ℝ) : Prop := AEMeasurable f ∧ ∀ R, ∃ C, ∀ x, U x → ss x ≤ R → |f x| ≤ C

section
variable {f g : Cf → ℝ}
lemma Bd.const (c : ℝ) : Bd fun _ => c := ⟨aemeasurable_const, fun _ => ⟨|c|, fun _ _ _ => le_rfl⟩⟩
lemma Bd.add (h : Bd f) (k : Bd g) : Bd fun x => f x + g x := ⟨h.1.add k.1, fun R => by
  --> ⊢ ∃ C, ∀ (x : Cf), U x → ss x ≤ R → |(fun x => f x + g x) x| ≤ C
  obtain ⟨a, ha⟩ := h.2 R; obtain ⟨b, hb⟩ := k.2 R
  --> a : ℝ;  ha : ∀ (x : Cf), U x → ss x ≤ R → |f x| ≤ a;  b : ℝ
  --> hb : ∀ (x : Cf), U x → ss x ≤ R → |g x| ≤ b
  exact ⟨a + b, fun x u s => (abs_add_le _ _).trans (add_le_add (ha x u s) (hb x u s))⟩⟩
lemma Bd.mul (h : Bd f) (k : Bd g) : Bd fun x => f x * g x := ⟨h.1.mul k.1, fun R => by
  --> ⊢ ∃ C, ∀ (x : Cf), U x → ss x ≤ R → |(fun x => f x * g x) x| ≤ C
  obtain ⟨a, ha⟩ := h.2 R; obtain ⟨b, hb⟩ := k.2 R
  --> a : ℝ;  ha : ∀ (x : Cf), U x → ss x ≤ R → |f x| ≤ a;  b : ℝ
  --> hb : ∀ (x : Cf), U x → ss x ≤ R → |g x| ≤ b
  exact ⟨a * b, fun x u s => norm_mul_le_of_le (a₁ := f x) (ha x u s) (hb x u s)⟩⟩
lemma Bd.smul (h : Bd f) (c : ℝ) : Bd fun x => c * f x := (Bd.const c).mul h
lemma Bd.congr (h : Bd f) (e : ∀ x, U x → f x = g x) : Bd g :=
  ⟨h.1.congr (ae_U.mono e), fun R => (h.2 R).imp fun _ hC x u s => e x u ▸ hC x u s⟩
lemma ss_compact (R : ℝ) : IsCompact {x | ss x ≤ R} :=
  (isCompact_closedBall 0 R).of_isClosed_subset (isClosed_le ss_cont continuous_const) fun x hx => by
    --> ⊢ x ∈ Metric.closedBall 0 R
    rw [mem_closedBall_zero_iff, pi_norm_le_iff_of_nonempty, Fin.forall_fin_two]
    --> ⊢ ‖x 0‖ ≤ R ∧ ‖x 1‖ ≤ R
    exact ⟨(rr_le 0 x).trans hx, (rr_le 1 x).trans hx⟩
lemma Bd.cont (h : Continuous f) : Bd f :=
  ⟨h.aemeasurable, fun R => ((ss_compact R).exists_bound_of_continuousOn h.continuousOn).imp fun _ hC x _ s => hC x s⟩
end

lemma bd_ss : Bd ss := .cont ss_cont
lemma bd_jac : Bd jac := .cont (by unfold jac; /-> ⊢ Continuous fun x => ‖x 0‖ * ‖x 1‖ * ‖x 1 - x 0‖ -/ fun_prop)
lemma bd_rr (i) : Bd fun x => rr i x / ss x := ⟨by fun_prop, fun _ => ⟨1, fun x hx _ => by
  --> ⊢ |(fun x => rr i x / ss x) x| ≤ 1
  have s := hx.pos.2.2.2
  --> s : 0 < ss x
  rw [abs_of_pos (div_pos (hx i) s), div_le_one s]; /-> ⊢ rr i x ≤ ss x -/ exact rr_le i x⟩⟩
lemma bd_gg (i d) : Bd (gg i d) := ⟨by unfold gg; fun_prop, fun _ => ⟨‖Lm i (ev d)‖, fun x hx _ => by
  --> ⊢ |gg i d x| ≤ ‖Lm i (ev d)‖
  rw [gg, abs_div, abs_of_pos (hx i), div_le_iff₀' (hx i)]; /-> ⊢ |inner ℝ (Lm i x) (Lm i (ev d))| ≤ rr i x * ‖Lm i (ev d)‖ -/ exact abs_real_inner_le_norm _ _⟩⟩

macro "on_U" : tactic => `(tactic| (intro x hx; obtain ⟨_, _, _, _⟩ := U.pos hx; (try simp only [om, jac_eq]); first | ring1 | (field_simp <;> ring1)))

lemma bd_j2 : Bd fun x => jac x / ss x ^ 2 := (((bd_rr 0).mul (bd_rr 1)).mul (.cont (rr_cont 2))).congr (by on_U)

/-- The derivatives of `f` are no more singular than those of `r₁₂ / s`. -/
def Reg0 (f : Cf → ℝ) : Prop := ∃ g h, Jet f g h ∧ ∀ d, (Bd fun x => ss x * g d x) ∧ Bd fun x => jac x * h d x
def Reg (f : Cf → ℝ) : Prop := Reg0 f ∧ Bd f

section
variable {f f' : Cf → ℝ}
lemma Reg0.jet (r : Reg0 f) : Jet f (D · f) fun d => D d (D d f) := by
  obtain ⟨g, h, j, -⟩ := r
  --> g h : Dir → Cf → ℝ;  j : Jet f g h
  exact fun d => ⟨(j d).1.to fun x hx => ((j d).1.eq hx).symm, (j.second d).to fun x hx => ((j.second d).eq hx).symm⟩
lemma Reg0.bd (r : Reg0 f) (d) : (Bd fun x => ss x * D d f x) ∧ Bd fun x => jac x * D d (D d f) x := by
  obtain ⟨g, h, j, b⟩ := r
  --> g h : Dir → Cf → ℝ;  j : Jet f g h
  --> b : ∀ (d : Dir), (Bd fun x => ss x * g d x) ∧ Bd fun x => jac x * h d x
  exact ⟨(b d).1.congr fun x hx => by rw [(j d).1.eq hx], (b d).2.congr fun x hx => by rw [(j.second d).eq hx]⟩
lemma Reg0.add (r : Reg0 f) (k : Reg0 f') : Reg0 fun x => f x + f' x :=
  ⟨_, _, r.jet.add k.jet, fun d => ⟨((r.bd d).1.add (k.bd d).1).congr (by on_U), ((r.bd d).2.add (k.bd d).2).congr (by on_U)⟩⟩
lemma Reg.add (r : Reg f) (k : Reg f') : Reg fun x => f x + f' x := ⟨r.1.add k.1, r.2.add k.2⟩
lemma Reg.mul (r : Reg f) (k : Reg f') : Reg fun x => f x * f' x :=
  ⟨⟨_, _, r.1.jet.mul k.1.jet, fun d => ⟨(((r.1.bd d).1.mul k.2).add ((k.1.bd d).1.mul r.2)).congr (by on_U),
    ((((r.1.bd d).2.mul k.2).add ((k.1.bd d).2.mul r.2)).add ((((r.1.bd d).1.mul (k.1.bd d).1).mul bd_j2).smul 2)).congr (by on_U)⟩⟩, r.2.mul k.2⟩
lemma Reg.const (c : ℝ) : Reg fun _ => c := ⟨⟨_, _, .const c, fun _ => by simpa using Bd.const 0⟩, .const c⟩
lemma Reg.smul (r : Reg f) (c : ℝ) : Reg fun x => c * f x := (Reg.const c).mul r
lemma Reg.congr (r : Reg f) (e : ∀ x, U x → f x = f' x) : Reg f' := ⟨⟨_, _, r.1.jet.congr e, r.1.bd⟩, r.2.congr e⟩
lemma Reg.poly (r : Reg f) (a : Polynomial ℝ) : Reg fun x => a.eval (f x) := by
  induction a using Polynomial.induction_on with
  --> c : ℝ  ⊢ Reg fun x => Polynomial.eval (f x) (Polynomial.C c)
  | C c => simpa using Reg.const c
  --> b : Polynomial ℝ;  h : Reg fun x => Polynomial.eval (f x) a;  k : Reg fun x => Polynomial.eval (f x) b
  --> ⊢ Reg fun x => Polynomial.eval (f x) (a + b)
  | add a b h k => simpa using h.add k
  --> n : ℕ;  c : ℝ;  h : Reg fun x => Polynomial.eval (f x) (Polynomial.C c * Polynomial.X ^ n)
  --> ⊢ Reg fun x => Polynomial.eval (f x) (Polynomial.C c * Polynomial.X ^ (n + 1))
  | monomial n c h => exact (h.mul r).congr fun x _ => by simp; /-> x : Cf;  x✝ : U x  ⊢ c * f x ^ n * f x = c * f x ^ (n + 1) -/ ring
lemma Reg.sum {ι} (s : Finset ι) (c : ι → ℝ) {f : ι → Cf → ℝ} (h : ∀ i, Reg (f i)) :
    (Reg fun x => ∑ i ∈ s, c i * f i x) ∧ ∀ x, U x → lap (fun x => ∑ i ∈ s, c i * f i x) x = ∑ i ∈ s, c i * lap (f i) x := by
  classical
  induction s using Finset.induction_on with
  --> ⊢ (Reg fun x => ∑ i ∈ ∅, c i * f i x) ∧ ∀ (x : Cf), U x → lap (fun x => ∑ i ∈ ∅, c i * f i x) x = ∑ i ∈ ∅, c i * lap (f i) x
  | empty => simpa [lap, D] using Reg.const 0
  | insert i s hi ih =>
    --> i : ι;  hi : i ∉ s
    --> ih : (Reg fun x => ∑ i ∈ s, c i * f i x) ∧ ∀ (x : Cf), U x → lap (fun x => ∑ i ∈ s, c i * f i x) x = ∑ i ∈ s, c i * lap (f i) x
    --> ⊢ (Reg fun x => ∑ i ∈ insert i s, c i * f i x) ∧ ∀ (x : Cf), U x → lap (fun x => ∑ i ∈ insert i s, c i * f i x) x = ∑ i ∈ insert i s, c i * lap (f i) x
    simp only [Finset.sum_insert hi]
    --> ⊢ (Reg fun x => c i * f i x + ∑ i ∈ s, c i * f i x) ∧ ∀ (x : Cf), U x → lap (fun x => c i * f i x + ∑ i ∈ s, c i * f i x) x = c i * lap (f i) x + ∑ i ∈ s, c i * lap (f i) x
    refine ⟨((h i).smul _).add ih.1, fun x hx => ?_⟩
    --> x : Cf;  hx : U x
    rw [← ih.2 x hx]
    --> ⊢ … = c i * lap (f i) x + lap (fun x => ∑ i ∈ s, c i * f i x) x
    simp only [lap, fun d => ((((Jet.const (c i)).mul (h i).1.jet).add ih.1.1.jet).second d).eq hx, Fintype.sum_prod_type, Fin.sum_univ_two]; ring
end

lemma bd_hh (i d) : Bd fun x => jac x / ss x * hh i d x := by
  have : Bd fun x => jac x / ss x / rr i x := by
    obtain rfl | rfl | rfl : i = 0 ∨ i = 1 ∨ i = 2 := by omega
    --> ⊢ Bd fun x => jac x / ss x / rr 0 x
    · exact ((bd_rr 1).mul (.cont (rr_cont 2))).congr (by on_U)
    --> ⊢ Bd fun x => jac x / ss x / rr 1 x
    · exact ((bd_rr 0).mul (.cont (rr_cont 2))).congr (by on_U)
    --> ⊢ Bd fun x => jac x / ss x / rr 2 x
    · exact ((bd_rr 0).mul (.cont (rr_cont 1))).congr (by on_U)
  exact (this.mul ((Bd.const (rr i (ev d) ^ 2)).add (((bd_gg i d).mul (bd_gg i d)).smul (-1)))).congr fun x _ => by rw [hh]; /-> x : Cf;  x✝ : U x  ⊢ jac x / ss x / rr i x * (rr i (ev d) ^ 2 + -1 * (gg i d x * gg i d x)) = jac x / ss x * ((rr i (ev d) ^ 2 - gg i d x ^ 2) / rr i x) -/ ring

lemma jet_ss : ∃ g h, Jet ss g h ∧ ∀ d, Bd (g d) ∧ Bd fun x => jac x / ss x * h d x :=
  ⟨_, _, (jet_rr 0).add (jet_rr 1), fun d => ⟨(bd_gg 0 d).add (bd_gg 1 d), ((bd_hh 0 d).add (bd_hh 1 d)).congr (by on_U)⟩⟩

lemma Rad.reg {F F1 F2} (r : Rad F F1 F2) (b1 : Bd fun x => F1 (ss x)) (b2 : Bd fun x => F2 (ss x)) : Reg0 fun x => F (ss x) := by
  obtain ⟨g, h, j, b⟩ := jet_ss
  --> g h : Dir → Cf → ℝ;  j : Jet ss g h;  b : ∀ (d : Dir), Bd (g d) ∧ Bd fun x => jac x / ss x * h d x
  exact ⟨_, _, j.comp (F' := fun s => F1 s / s) (F'' := fun s => (F2 s - F1 s) / s ^ 2) r.derivs, fun d => ⟨(b1.mul (b d).1).congr (by on_U),
    ((b1.mul (b d).2).add (((b2.add (b1.smul (-1))).mul bd_j2).mul ((b d).1.mul (b d).1))).congr (by on_U)⟩⟩

lemma reg_rr (i) : Reg fun x => rr i x / ss x := by
  obtain ⟨g, h, j, b⟩ := jet_ss
  --> g h : Dir → Cf → ℝ;  j : Jet ss g h;  b : ∀ (d : Dir), Bd (g d) ∧ Bd fun x => jac x / ss x * h d x
  refine ⟨⟨_, _, (jet_rr i).mul (j.comp (F := (·⁻¹)) (F' := fun y => -1 / y ^ 2) (F'' := fun y => 2 / y ^ 3) fun x hx => inv_derivs hx.pos.2.2.2), fun d => ?_⟩, bd_rr i⟩
  --> d : Dir
  --> ⊢ (Bd fun x => ss x * (gg i d x * (ss x)⁻¹ + rr i x * (-1 / ss x ^ 2 * g d x))) ∧ Bd fun x => jac x * (hh i d x * (ss x)⁻¹ + rr i x * (-1 / ss x ^ 2 * h d x + 2 / ss x ^ 3 * (g d x * g d x)) + 2 * (gg i d x * (-1 / ss x ^ 2 * g d x)))
  have a := (bd_gg i d).add (((bd_rr i).mul (b d).1).smul (-1))
  --> a : Bd fun x => gg i d x + -1 * (rr i x / ss x * g d x)
  exact ⟨a.congr (by on_U), (((bd_hh i d).add (((bd_rr i).mul (b d).2).smul (-1))).add (((a.mul (b d).1).mul bd_j2).smul (-2))).congr (by on_U)⟩
lemma reg_pp : Reg pp := reg_rr 2
lemma reg_vv : Reg fun x => pp x * qq x := ((reg_rr 0).add ((reg_rr 1).smul (-1))).congr (by simp only [pp_eq, qq_eq]; /-> ⊢ ∀ (x : Cf), U x → rr 0 x / ss x + -1 * (rr 1 x / ss x) = rr 2 x / ss x * ((rr 0 x - rr 1 x) / rr 2 x) -/ on_U)

lemma line_deriv {f : Cf → ℝ} (h : ContDiff ℝ (⊤ : ℕ∞) f) (d x) :
    HasDerivAt (fun t : ℝ => f (x + t • ev d)) (fderiv ℝ f x (ev d)) 0 :=
  (h.differentiable (by simp) x).hasFDerivAt.hasLineDerivAt _
lemma D_smooth {f : Cf → ℝ} (h : ContDiff ℝ (⊤ : ℕ∞) f) (d x) : D d f x = fderiv ℝ f x (ev d) := (line_deriv h d x).deriv
lemma Reg.smooth {f : Cf → ℝ} (h : ContDiff ℝ (⊤ : ℕ∞) f) : Reg f := by
  have s {f : Cf → ℝ} (h : ContDiff ℝ (⊤ : ℕ∞) f) (d) : ContDiff ℝ (⊤ : ℕ∞) fun x => fderiv ℝ f x (ev d) :=
    (contDiff_infty_iff_fderiv.1 h).2.clm_apply contDiff_const
  exact ⟨⟨_, _, fun d => ⟨fun x _ => line_deriv h d x, fun x _ => line_deriv (s h d) d x⟩,
    fun d => ⟨bd_ss.mul (.cont (s h d).continuous), bd_jac.mul (.cont (s (s h d) d).continuous)⟩⟩, .cont h.continuous⟩

end DM
end

/-! ## Green's formula, Hardy's inequality, and Temple's inequality with a weighted residual -/
noncomputable section
namespace DM
open MeasureTheory Real Set Filter Topology
open scoped Convolution

lemma Bd.integrable {f : Cf → ℝ} (h : Bd fun x => jac x * f x) (R : ℝ) (z : ∀ x, R < ss x → f x = 0) : Integrable f := by
  obtain ⟨C, hC⟩ := h.2 R
  --> C : ℝ;  hC : ∀ (x : Cf), U x → ss x ≤ R → |(fun x => jac x * f x) x| ≤ C
  have jp {x} (hx : U x) : 0 < jac x := by obtain ⟨_, _, _, _⟩ := hx.pos; rw [jac_eq]; /-> left✝² : 0 < rr 0 x;  left✝¹ : 0 < rr 1 x;  left✝ : 0 < rr 2 x;  right✝ : 0 < ss x  ⊢ 0 < rr 0 x * rr 1 x * rr 2 x -/ positivity
  refine (separate (f := (Icc 0 R).indicator fun _ => C) (a := fun _ => 1) (b := fun _ => 1) (measurable_const.indicator measurableSet_Icc)
    (continuous_const.integrableOn_Icc.integrable_indicator measurableSet_Icc).integrableOn continuous_const continuous_const).1.mono'
    ((h.1.div bd_jac.1).congr (ae_U.mono fun x hx => mul_div_cancel_left₀ _ (jp hx).ne')).aestronglyMeasurable (ae_U.mono fun x hx => ?_)
  --> x : Cf;  hx : U x  ⊢ ‖f x‖ ≤ (Icc 0 R).indicator (fun x => C) (ss x) * (1 * 1) / jac x
  by_cases s : ss x ≤ R
  --> s : ss x ≤ R
  · have := hC x hx s
    --> this : |(fun x => jac x * f x) x| ≤ C
    rw [abs_mul, abs_of_pos (jp hx)] at this
    --> this : jac x * |f x| ≤ C
    simpa [s, hx.pos.2.2.2.le, le_div_iff₀' (jp hx)] using this
  --> s : ¬ss x ≤ R
  · simp [s, z x (not_le.1 s)]

def Van (R : ℝ) (u : Cf → ℝ) : Prop := ∀ x, R < ss x → u x = 0
lemma Van.D {R u} (h : Van R u) (d) : Van R (D d u) := fun x hx =>
  ((hasDerivAt_const (0 : ℝ) (0 : ℝ)).congr_of_eventuallyEq
    ((((ss_cont.tendsto x).comp (line_tendsto x (ev d))).eventually_const_lt hx).mono fun _ ht => h _ ht)).deriv

/-- The trial functions that we allow. -/
def Adm (u : Cf → ℝ) : Prop := Reg u ∧ ∃ R, Van R u

section
variable {u f W : Cf → ℝ}
lemma Test.adm (h : Test u) : Adm u := by
  obtain ⟨R, hR⟩ := h.2.isCompact.exists_bound_of_continuousOn ss_cont.continuousOn
  --> R : ℝ;  hR : ∀ x ∈ tsupport u, ‖ss x‖ ≤ R
  exact ⟨.smooth h.1, R, fun x hx => image_eq_zero_of_notMem_tsupport fun m => hx.not_ge ((le_abs_self _).trans (hR x m))⟩
lemma Adm.mul (h : Adm u) (r : Reg f) : Adm fun x => f x * u x := ⟨r.mul h.1, h.2.imp fun R z x hx => by simp [z x hx]⟩
lemma Adm.add (h : Adm u) (k : Adm f) : Adm fun x => u x + f x := by
  obtain ⟨a, ha⟩ := h.2; obtain ⟨b, hb⟩ := k.2
  --> a : ℝ;  ha : Van a u;  b : ℝ;  hb : Van b f
  exact ⟨h.1.add k.1, max a b, fun x hx => by simp [ha x (max_lt_iff.1 hx).1, hb x (max_lt_iff.1 hx).2]⟩
lemma Adm.int (h : Adm u) (b : Bd fun x => jac x * W x) : Integrable fun x => W x * u x := by
  obtain ⟨R, z⟩ := h.2
  --> R : ℝ;  z : Van R u
  exact Bd.integrable ((b.mul h.1.2).congr (by on_U)) R fun x hx => by simp [z x hx]
lemma Adm.int2 (h : Adm u) (b : Bd fun x => jac x * W x) : Integrable fun x => W x * u x ^ 2 := by
  simpa only [sq] using (h.mul h.1).int b
lemma Adm.intDD (h : Adm u) (r : Reg0 f) (d) : Integrable fun x => D d f x * D d u x := by
  obtain ⟨R, z⟩ := h.2
  --> R : ℝ;  z : Van R u
  exact Bd.integrable ((((r.bd d).1.mul (h.1.1.bd d).1).mul bd_j2).congr (by on_U)) R fun x hx => by simp [z.D d x hx]
lemma Reg0.bdD (r : Reg0 f) (d) : Bd fun x => jac x * D d f x := (((r.bd d).1.mul bd_ss).mul bd_j2).congr (by on_U)
lemma Adm.intD (h : Adm u) (b : Bd f) (d) : Integrable fun x => D d u x * f x := by
  obtain ⟨R, z⟩ := h.2
  --> R : ℝ;  z : Van R u
  exact Bd.integrable (((h.1.1.bdD d).mul b).congr (by on_U)) R fun x hx => by simp [z.D d x hx]
lemma Adm.gam (h : Adm u) : HasInt (gam u u) (2⁻¹ * ∑ d, ∫ x, D d u x * D d u x) :=
  ((HasInt.sum Finset.univ fun d => hasInt (h.intDD h.1.1 d)).mul 2⁻¹).congr (fun x => by rw [DM.gam]; ring) rfl
end

/-- Almost every line misses the collisions, so a derivative has integral zero. -/
lemma HD.zero {d} {f g : Cf → ℝ} (h : HD d f g) (hf : Integrable f) (hg : Integrable g) : HasInt g 0 := by
  have i : Integrable (Function.uncurry fun (t : ℝ) (x : Cf) => g (x + t • ev d)) ((volume.restrict (Ioc 0 1)).prod volume) := by
    have m := (MeasurePreserving.id (volume.restrict (Ioc (0 : ℝ) 1))).skew_product (μc := volume) (μd := volume) (g := fun t (x : Cf) => x + t • ev d)
      (by fun_prop) (.of_forall fun t => map_add_right_eq_self _ _)
    --> m : MeasurePreserving (fun p => (id p.1, p.2 + p.1 • ev d)) ((volume.restrict (Ioc 0 1)).prod volume) ((volume.restrict (Ioc 0 1)).prod volume)
    exact m.integrable_comp_of_integrable (hg.comp_snd _)
  have s := integral_integral_swap i
  --> s : ∫ (x : ℝ) in Ioc 0 1, ∫ (y : Cf), g (y + x • ev d) = ∫ (y : Cf), ∫ (x : ℝ) in Ioc 0 1, g (y + x • ev d)
  simp only [integral_add_right_eq_self] at s
  --> s : ∫ (x : ℝ) in Ioc 0 1, ∫ (x : Cf), g x = ∫ (y : Cf), ∫ (x : ℝ) in Ioc 0 1, g (y + x • ev d)
  rw [integral_congr_ae (μ := volume) (f := fun y : Cf => ∫ t : ℝ in Ioc 0 1, g (y + t • ev d)) (g := fun x => f (x + ev d) - f x), integral_sub (hf.comp_add_right _) hf, integral_add_right_eq_self] at s
  --> s : ∫ (x : ℝ) in Ioc 0 1, ∫ (x : Cf), g x = (∫ (x : Cf), f x) - ∫ (a : Cf), f a
  · exact ⟨hg, by simpa using s⟩
  --> ⊢ (fun y => ∫ (t : ℝ) in Ioc 0 1, g (y + t • ev d)) =ᵐ[volume] fun x => f (x + ev d) - f x
  filter_upwards [i.prod_left_ae, ae_line d] with x hi hx
  --> x : Cf
  --> hi : Integrable (fun x_1 => Function.uncurry (fun t x => g (x + t • ev d)) (x_1, x)) (volume.restrict (Ioc 0 1))
  --> hx : ∀ (t : ℝ), U (x + t • ev d)  ⊢ ∫ (t : ℝ) in Ioc 0 1, g (x + t • ev d) = f (x + ev d) - f x
  rw [← intervalIntegral.integral_of_le zero_le_one, intervalIntegral.integral_eq_sub_of_hasDerivAt (f := fun t => f (x + t • ev d))]
  --> ⊢ f (x + 1 • ev d) - f (x + 0 • ev d) = f (x + ev d) - f x
  · simp
  --> ⊢ ∀ x_1 ∈ uIcc 0 1, HasDerivAt (fun t => f (x + t • ev d)) (g (x + x_1 • ev d)) x_1
  · intro t _
    --> t : ℝ;  a✝ : t ∈ uIcc 0 1  ⊢ HasDerivAt (fun t => f (x + t • ev d)) (g (x + t • ev d)) t
    have := (h _ (hx t)).comp_of_eq t ((hasDerivAt_id' t).sub_const t) (by simp)
    --> this : HasDerivAt ((fun t_1 => f (x + t • ev d + t_1 • ev d)) ∘ fun x => x - t) (g (x + t • ev d) * 1) t
    simpa [Function.comp_def, sub_smul] using this
  --> ⊢ IntervalIntegrable (fun x_1 => g (x + x_1 • ev d)) volume 0 1
  · exact (intervalIntegrable_iff_integrableOn_Ioc_of_le zero_le_one).2 hi

lemma green {f u : Cf → ℝ} (r : Reg0 f) (h : Adm u) : HasInt (fun x => gam f u x + lap f x * u x) 0 :=
  ((HasInt.sum Finset.univ fun d => ((r.jet d).2.mul (h.1.1.jet d).1).zero (h.int (r.bdD d)) ((h.int (r.bd d).2).add (h.intDD r d))).mul 2⁻¹).congr
    (fun x => by simp only [gam, lap, Finset.sum_add_distrib, ← Finset.sum_mul]; ring) (by simp)

/-- The energy of `u` in the potential `W`. -/
def Q (W u : Cf → ℝ) : ℝ := ∫ x, gam u u x + W x * u x ^ 2
lemma Adm.Q {u W : Cf → ℝ} (h : Adm u) (b : Bd fun x => jac x * W x) : HasInt (fun x => DM.gam u u x + W x * u x ^ 2) (Q W u) :=
  hasInt (h.gam.1.add (h.int2 b))

lemma bd_om : Bd fun x => jac x * om x := (bd_ss.smul 4⁻¹).congr (by on_U)
lemma bd_inv (i) : Bd fun x => jac x * (rr i x)⁻¹ := by
  obtain rfl | rfl | rfl : i = 0 ∨ i = 1 ∨ i = 2 := by omega
  --> ⊢ Bd fun x => jac x * (rr 0 x)⁻¹
  · exact ((Bd.cont (rr_cont 1)).mul (.cont (rr_cont 2))).congr (by on_U)
  --> ⊢ Bd fun x => jac x * (rr 1 x)⁻¹
  · exact ((Bd.cont (rr_cont 0)).mul (.cont (rr_cont 2))).congr (by on_U)
  --> ⊢ Bd fun x => jac x * (rr 2 x)⁻¹
  · exact ((Bd.cont (rr_cont 0)).mul (.cont (rr_cont 1))).congr (by on_U)

lemma hardy {u : Cf → ℝ} (h : Adm u) : 0 ≤ Q (fun x => -1 / 8 * om x) u := by
  have r : Rad log (fun _ => 1) fun _ => 0 := fun s hs => ⟨by simpa using hasDerivAt_log hs.ne', by simpa using hasDerivAt_const s (1 : ℝ)⟩
  --> r : Rad log (fun x => 1) fun x => 0
  have rf := (r.reg (.const 1) (.const 0)).add (reg_pp.smul (1 / 4)).1
  --> rf : Reg0 fun x => log (ss x) + 1 / 4 * pp x
  have cj := (cj_ss.comp log (fun s => 1 / s) (fun s => (0 - 1) / s ^ 2) r.derivs).add ((CJ.const (1 / 4)).mul cj_pp)
  generalize (fun x => log (ss x) + 1 / 4 * pp x) = f at *
  --> f : Cf → ℝ;  rf : Reg0 f
  refine (((h.Q (W := fun x => -1 / 8 * om x) ((bd_om.smul (-1 / 8)).congr (by on_U))).add ((green rf (h.mul h.1)).mul (1 / 2))).ae_nonneg
    (ae_U.mono fun x hx => ?_)).trans_eq (by simp)
  --> x : Cf;  hx : U x
  --> ⊢ 0 ≤ gam u u x + -1 / 8 * om x * u x ^ 2 + 1 / 2 * (gam f (fun x => u x * u x) x + lap f x * (u x * u x))
  have key : 0 ≤ 1 / 2 * lap f x - (1 / 2) ^ 2 * gam f f x - 1 / 8 * om x := by
    obtain ⟨_, p0, _, _, e⟩ := hx.coords
    --> left✝² : 0 < ss x;  p0 : 0 < pp x;  left✝¹ : 0 < 1 + pp x * qq x;  left✝ : 0 < 1 - pp x * qq x
    --> e : rr 0 x = ss x * (1 + pp x * qq x) / 2 ∧ rr 1 x = ss x * (1 - pp x * qq x) / 2 ∧ rr 2 x = ss x * pp x
    have p1 : 0 ≤ 1 - pp x := sub_nonneg.2 ((div_le_one ‹_›).2 (rr_le 2 x))
    have o := om_pos hx
    --> o : 0 < om x
    have p2 : 0 ≤ 15 - pp x := by linarith
    have p3 : 0 ≤ 1 - pp x / 2 := by linarith
    have p4 : 0 ≤ 1 - pp x / 4 := by linarith
    refine le_of_le_of_eq (b := om x * (pp x * (1 - pp x) * (15 - pp x) / 64 + (pp x * qq x) ^ 2 / 2 * (1 / 4 + pp x * (1 - pp x / 2))
      + pp x / 4 * ((pp x * qq x) ^ 2 * ((1 - pp x / 4) ^ 2 + 1 / 16) + (1 - pp x / 4) * pp x * qq x ^ 2 / 2))) (by positivity) ?_
    --> ⊢ om x * (pp x * (1 - pp x) * (15 - pp x) / 64 + (pp x * qq x) ^ 2 / 2 * (1 / 4 + pp x * (1 - pp x / 2)) + pp x / 4 * ((pp x * qq x) ^ 2 * ((1 - pp x / 4) ^ 2 + 1 / 16) + (1 - pp x / 4) * pp x * qq x ^ 2 / 2)) = …
    simp only [cj.eq hx, om, Gm, jac_eq, e]; field_simp; ring
  have sq := Finset.sum_nonneg (s := .univ) fun d _ => sq_nonneg (D d u x + 1 / 2 * D d f x * u x)
  --> sq : 0 ≤ ∑ i, (D i u x + 1 / 2 * D i f x * u x) ^ 2
  have k := mul_nonneg key (sq_nonneg (u x))
  --> k : 0 ≤ (1 / 2 * lap f x - (1 / 2) ^ 2 * gam f f x - 1 / 8 * om x) * u x ^ 2
  simp only [gam, fun d => ((h.1.1.jet d).1.mul (h.1.1.jet d).1).eq hx, Fintype.sum_prod_type, Fin.sum_univ_two] at sq k ⊢
  --> sq : 0 ≤ (D (0, 0) u x + 1 / 2 * D (0, 0) f x * u x) ^ 2 + (D (0, 1) u x + 1 / 2 * D (0, 1) f x * u x) ^ 2 + ((D (1, 0) u x + 1 / 2 * D (1, 0) f x * u x) ^ 2 + (D (1, 1) u x + 1 / 2 * D (1, 1) f x * u x) ^ 2)
  --> k : 0 ≤ (1 / 2 * lap f x - (1 / 2) ^ 2 * ((D (0, 0) f x * D (0, 0) f x + D (0, 1) f x * D (0, 1) f x + (D (1, 0) f x * D (1, 0) f x + D (1, 1) f x * D (1, 1) f x)) / 2) - 1 / 8 * om x) * u x ^ 2
  --> ⊢ (long)
  linarith

instance : (volume : Measure Cf).IsNegInvariant := Measure.pi.isNegInvariant _

def moll (u : Cf → ℝ) (ρ : ContDiffBump (0 : Cf)) : Cf → ℝ := u ⋆[ContinuousLinearMap.lsmul ℝ ℝ, volume] ρ.normed volume
lemma moll_eq (u ρ x) : moll u ρ x = ∫ t, u t * ρ.normed volume (x - t) := rfl
lemma Adm.int0 {u} (h : Adm u) : Integrable u := by simpa using h.int (bd_jac.mul (.const 1))
lemma moll_test {u} (h : Adm u) (ρ) : Test (moll u ρ) := by
  obtain ⟨R, z⟩ := h.2
  --> R : ℝ;  z : Van R u
  exact ⟨ρ.hasCompactSupport_normed.contDiff_convolution_right _ h.int0.locallyIntegrable ρ.contDiff_normed,
    (HasCompactSupport.intro (ss_compact R) fun x hx => z x (not_le.1 hx)).convolution _ ρ.hasCompactSupport_normed⟩
lemma bump_int (ρ : ContDiffBump (0 : Cf)) (x : Cf) : HasInt (fun t => ρ.normed volume (x - t)) 1 :=
  ⟨ρ.integrable_normed.comp_sub_left x, by rw [integral_sub_left_eq_self, ρ.integral_normed]⟩

lemma moll_energy {u} (h : Adm u) (ρ d) : ∫ x, D d (moll u ρ) x * D d (moll u ρ) x ≤ ∫ x, D d u x * D d u x := by
  have i2 := h.intDD h.1.1 d
  --> i2 : Integrable (fun x => D d u x * D d u x) volume
  have s : ContDiff ℝ (⊤ : ℕ∞) (ρ.normed volume) := ρ.contDiff_normed
  refine (integral_mono_of_nonneg (.of_forall fun x => mul_self_nonneg _) (i2.integrable_convolution (.lsmul ℝ ℝ) ρ.integrable_normed) (.of_forall fun x => ?_)).trans_eq
    (by rw [integral_convolution _ i2 ρ.integrable_normed, ρ.integral_normed]; /-> ⊢ ((ContinuousLinearMap.lsmul ℝ ℝ) (∫ (x : Cf), D d u x * D d u x)) 1 = ∫ (x : Cf), D d u x * D d u x -/ simp)
  --> x : Cf
  --> ⊢ D d (moll u ρ) x * D d (moll u ρ) x ≤ ((fun x => D d u x * D d u x) ⋆[ContinuousLinearMap.lsmul ℝ ℝ, volume] ρ.normed volume) x
  have c : Bd fun t => ρ.normed volume (x - t) := .cont (s.continuous.comp (by fun_prop))
  have c' : Bd fun t => fderiv ℝ (ρ.normed volume) (x - t) (ev d) := .cont (by have := s.continuous_fderiv (by simp); /-> this : Continuous (fderiv ℝ (ρ.normed volume))  ⊢ Continuous fun t => (fderiv ℝ (ρ.normed volume) (x - t)) (ev d) -/ fun_prop)
  have e1 : HasInt (fun t => fderiv ℝ (ρ.normed volume) (x - t) (ev d) * u t) (D d (moll u ρ) x) := by
    refine ⟨h.int (bd_jac.mul c'), ?_⟩
    --> ⊢ ∫ (x_1 : Cf), (fun t => (fderiv ℝ (ρ.normed volume) (x - t)) (ev d) * u t) x_1 = D d (moll u ρ) x
    rw [D_smooth (moll_test h ρ).1, moll, (ρ.hasCompactSupport_normed.hasFDerivAt_convolution_right _ h.int0.locallyIntegrable ρ.contDiff_normed x).fderiv,
      convolution_precompR_apply _ h.int0.locallyIntegrable (ρ.hasCompactSupport_normed.fderiv ℝ) (s.continuous_fderiv (by simp))]
    --> ⊢ … = (u ⋆[ContinuousLinearMap.lsmul ℝ ℝ, volume] fun a => (fderiv ℝ (ρ.normed volume) a) (ev d)) x
    simp [convolution_def, mul_comm]
  have hd : HD d (fun t => ρ.normed volume (x - t)) fun t => -fderiv ℝ (ρ.normed volume) (x - t) (ev d) := fun t _ => by
    --> t : Cf;  x✝ : U t
    --> ⊢ HasDerivAt (fun t_1 => (fun t => ρ.normed volume (x - t)) (t + t_1 • ev d)) ((fun t => -(fderiv ℝ (ρ.normed volume) (x - t)) (ev d)) t) 0
    have := (line_deriv s d (x - t)).comp_of_eq 0 (hasDerivAt_neg' (0 : ℝ)) (by simp)
    --> this : HasDerivAt ((fun t_1 => ρ.normed volume (x - t + t_1 • ev d)) ∘ fun x => -x) ((fderiv ℝ (ρ.normed volume) (x - t)) (ev d) * -1) 0
    simpa [Function.comp_def, ← sub_eq_add_neg, sub_sub] using this
  have e2 := (((h.1.1.jet d).1.mul hd).zero ((h.int (bd_jac.mul c)).congr (.of_forall fun t => mul_comm _ _))
    ((h.intD c d).add (e1.1.neg.congr (.of_forall fun t => by simp [mul_comm])))).add e1
  --> e2 : HasInt (fun x_1 => (fun x => D x u) d x_1 * ρ.normed volume (x - x_1) + u x_1 * -(fderiv ℝ (ρ.normed volume) (x - x_1)) (ev d) + (fderiv ℝ (ρ.normed volume) (x - x_1)) (ev d) * u x_1) (0 + D d (moll u ρ) x)
  generalize D d (moll u ρ) x = y at *
  --> y : ℝ;  e1 : HasInt (fun t => (fderiv ℝ (ρ.normed volume) (x - t)) (ev d) * u t) y
  --> e2 : HasInt … (0 + y)
  --> ⊢ y * y ≤ ((fun x => D d u x * D d u x) ⋆[ContinuousLinearMap.lsmul ℝ ℝ, volume] ρ.normed volume) x
  obtain ⟨C, hC⟩ := ρ.hasCompactSupport_normed.exists_bound_of_continuous s.continuous
  --> C : ℝ;  hC : ∀ (x : Cf), ‖ρ.normed volume x‖ ≤ C
  have := (((hasInt (i2.mul_bdd c.1.aestronglyMeasurable (.of_forall fun t => hC _))).add (e2.mul (-2 * y))).add ((bump_int ρ x).mul (y ^ 2))).nonneg
    fun t => (mul_nonneg (sq_nonneg (D d u t - y)) (ρ.nonneg_normed (μ := volume) (x - t))).trans_eq (by ring)
  --> this : 0 ≤ (∫ (x_1 : Cf), D d u x_1 * D d u x_1 * ρ.normed volume (x - x_1)) + -2 * y * (0 + y) + y ^ 2 * 1
  simp only [convolution_def, ContinuousLinearMap.lsmul_apply, smul_eq_mul]; /-> ⊢ y * y ≤ ∫ (t : Cf), D d u t * D d u t * ρ.normed volume (x - t) -/ linarith

def bump (n : ℕ) : ContDiffBump (0 : Cf) := ⟨1 / (n + 1) / 2, 1 / (n + 1), by positivity, half_lt_self (by positivity)⟩

lemma moll_tendsto {u W : Cf → ℝ} (h : Adm u) (b : Bd fun x => jac x * W x) (k : ℕ) :
    Tendsto (fun n => ∫ x, W x * moll u (bump n) x ^ (k + 1)) atTop (𝓝 (∫ x, W x * u x ^ (k + 1))) := by
  obtain ⟨R, z⟩ := h.2
  --> R : ℝ;  z : Van R u
  obtain ⟨C, hC⟩ := h.1.2.2 R
  --> C : ℝ;  hC : ∀ (x : Cf), U x → ss x ≤ R → |u x| ≤ C
  let χ (x : Cf) : ℝ := if ss x ≤ R + 2 then |C| ^ (k + 1) else 0
  have bχ : Bd χ := ⟨(Measurable.ite (measurableSet_le ss_cont.measurable measurable_const) measurable_const measurable_const).aemeasurable,
    fun _ => ⟨|C| ^ (k + 1), fun x _ _ => by simp only [χ]; /-> x : Cf;  x✝¹ : U x;  x✝ : ss x ≤ x✝²  ⊢ |if ss x ≤ R + 2 then |C| ^ (k + 1) else 0| ≤ |C| ^ (k + 1) -/ split_ifs <;> simp⟩⟩
  have i : Integrable fun x => W x * χ x := Bd.integrable ((b.mul bχ).congr (by on_U)) (R + 2) fun x hx => by simp [χ, hx.not_ge]
  refine tendsto_integral_of_dominated_convergence _ (fun n => ?_) i.norm (fun n => .of_forall fun x => ?_) ?_
  --> n : ℕ  ⊢ AEStronglyMeasurable (fun x => W x * moll u (bump n) x ^ (k + 1)) volume
  · have t := moll_test h (bump n)
    --> t : Test (moll u (bump n))
    exact ((t.adm.mul (.smooth (t.1.pow k))).int b).1
  --> n : ℕ;  x : Cf  ⊢ ‖W x * moll u (bump n) x ^ (k + 1)‖ ≤ ‖W x * χ x‖
  · simp only [norm_mul, χ]; gcongr; split_ifs with hx
    --> hx : ss x ≤ R + 2  ⊢ ‖moll u (bump n) x ^ (k + 1)‖ ≤ ‖|C| ^ (k + 1)‖
    · simp only [norm_pow]; gcongr
      --> ⊢ ‖moll u (bump n) x‖ ≤ ‖|C|‖
      have j := (bump_int (bump n) x).mul |C|
      --> j : HasInt (fun x_1 => |C| * (bump n).normed volume (x - x_1)) (|C| * 1)
      refine (norm_integral_le_of_norm_le j.1 (ae_U.mono fun t ht => ?_)).trans (by simp [j.2])
      --> t : Cf;  ht : U t
      --> ⊢ ‖((ContinuousLinearMap.lsmul ℝ ℝ) (u t)) ((bump n).normed volume (x - t))‖ ≤ |C| * (bump n).normed volume (x - t)
      have p := (bump n).nonneg_normed (μ := volume) (x - t)
      --> p : 0 ≤ (bump n).normed volume (x - t)
      simp only [ContinuousLinearMap.lsmul_apply, smul_eq_mul, norm_mul, norm_of_nonneg p]; gcongr
      --> ⊢ ‖u t‖ ≤ |C|
      by_cases s : ss t ≤ R
      --> s : ss t ≤ R
      · exact (hC t ht s).trans (le_abs_self C)
      --> s : ¬ss t ≤ R
      · simp [z t (not_le.1 s)]
    --> hx : ¬ss x ≤ R + 2  ⊢ ‖moll u (bump n) x ^ (k + 1)‖ ≤ ‖0‖
    · have e (t : Cf) : u t * (bump n).normed volume (x - t) = 0 := by
        by_contra ne
        --> ne : ¬u t * (bump n).normed volume (x - t) = 0  ⊢ False
        have m : x - t ∈ Function.support ((bump n).normed volume) := right_ne_zero_of_mul ne
        rw [ContDiffBump.support_normed_eq, mem_ball_zero_iff] at m
        --> m : ‖x - t‖ < (bump n).rOut
        have o : (bump n).rOut ≤ 1 := div_le_self zero_le_one (by simp)
        have l (i) : ‖x i‖ - ‖t i‖ ≤ ‖x - t‖ := (norm_sub_norm_le _ _).trans (norm_le_pi_norm (x - t) i)
        exact left_ne_zero_of_mul ne (z t (by unfold ss at hx ⊢; /-> hx : ¬‖x 0‖ + ‖x 1‖ ≤ R + 2  ⊢ R < ‖t 0‖ + ‖t 1‖ -/ linarith [l 0, l 1]))
      simp [moll_eq, e]
  --> ⊢ ∀ᵐ (a : Cf), Tendsto (fun n => W a * moll u (bump n) a ^ (k + 1)) atTop (𝓝 (W a * u a ^ (k + 1)))
  · filter_upwards [ContDiffBump.ae_convolution_tendsto_right_of_locallyIntegrable (φ := bump) (K := 2) tendsto_one_div_add_atTop_nhds_zero_nat
      (.of_forall fun n => by simp only [bump]; linarith) h.int0.locallyIntegrable] with x hx
    --> x : Cf
    --> hx : Tendsto (fun i => ((bump i).normed volume ⋆[ContinuousLinearMap.lsmul ℝ ℝ, volume] u) x) atTop (𝓝 (u x))
    --> ⊢ Tendsto (fun n => W x * moll u (bump n) x ^ (k + 1)) atTop (𝓝 (W x * u x ^ (k + 1)))
    refine ((hx.congr fun n => ?_).pow _).const_mul _
    --> n : ℕ  ⊢ ((bump n).normed volume ⋆[ContinuousLinearMap.lsmul ℝ ℝ, volume] u) x = moll u (bump n) x
    rw [convolution_eq_swap, moll_eq]; /-> ⊢ ∫ (t : Cf), ((ContinuousLinearMap.lsmul ℝ ℝ) ((bump n).normed volume (x - t))) (u t) ∂volume = ∫ (t : Cf), u t * (bump n).normed volume (x - t) -/ simp [mul_comm]

/-- A lower bound for smooth functions also holds for our trial functions. -/
lemma extend {W Φ : Cf → ℝ} (b : Bd fun x => jac x * W x) (c : Continuous Φ) (H : ∀ ψ, Test ψ → 0 ≤ Q W ψ + (∫ x, Φ x * ψ x) ^ 2)
    {u} (h : Adm u) : 0 ≤ Q W u + (∫ x, Φ x * u x) ^ 2 := by
  have e {u} (h : Adm u) : Q W u = _ := (h.gam.add (hasInt (h.int2 b))).2
  --> e : ∀ {u : Cf → ℝ}, Adm u → Q W u = (2⁻¹ * ∑ d, ∫ (x : Cf), D d u x * D d u x) + ∫ (x : Cf), W x * u x ^ 2
  have t := moll_tendsto h (bd_jac.mul (.cont c)) 0
  --> t : Tendsto (fun n => ∫ (x : Cf), Φ x * moll u (bump n) x ^ (0 + 1)) atTop (𝓝 (∫ (x : Cf), Φ x * u x ^ (0 + 1)))
  simp only [zero_add, pow_one] at t
  --> t : Tendsto (fun n => ∫ (x : Cf), Φ x * moll u (bump n) x) atTop (𝓝 (∫ (x : Cf), Φ x * u x))
  rw [e h]
  --> ⊢ 0 ≤ ((2⁻¹ * ∑ d, ∫ (x : Cf), D d u x * D d u x) + ∫ (x : Cf), W x * u x ^ 2) + (∫ (x : Cf), Φ x * u x) ^ 2
  refine ge_of_tendsto' (((moll_tendsto h b 1).const_add _).add (t.pow 2)) fun n => (H _ (moll_test h (bump n))).trans ?_
  --> n : ℕ
  --> ⊢ Q W (moll u (bump n)) + (∫ (x : Cf), Φ x * moll u (bump n) x) ^ 2 ≤ (… + ∫ (x : Cf), W x * moll u (bump n) x ^ (1 + 1)) + (∫ (x : Cf), Φ x * moll u (bump n) x) ^ 2
  rw [e (moll_test h _).adm]
  --> ⊢ ((2⁻¹ * ∑ d, ∫ (x : Cf), D d (moll u (bump n)) x * D d (moll u (bump n)) x) + ∫ (x : Cf), W x * moll u (bump n) x ^ 2) + … ≤ …
  have := Finset.sum_le_sum (s := .univ) fun d _ => moll_energy h (bump n) d
  --> this : ∑ i, ∫ (x : Cf), D i (moll u (bump n)) x * D i (moll u (bump n)) x ≤ ∑ i, ∫ (x : Cf), D i u x * D i u x
  linarith

def pot (z l : ℝ) (x : Cf) : ℝ := l / rr 2 x - z / rr 0 x - z / rr 1 x
lemma bd_pot (z l E δ : ℝ) : Bd fun x => jac x * (pot z l x - E - δ * om x) :=
  (((((bd_inv 2).smul l).add (((bd_inv 0).add (bd_inv 1)).smul (-z))).add (bd_jac.smul (-E))).add (bd_om.smul (-δ))).congr fun x _ => by rw [pot]; /-> ⊢ l * (jac x * (rr 2 x)⁻¹) + -z * (jac x * (rr 0 x)⁻¹ + jac x * (rr 1 x)⁻¹) + -E * jac x + -δ * (jac x * om x) = jac x * (l / rr 2 x - z / rr 0 x - z / rr 1 x - E - δ * om x) -/ ring
lemma bd_pot0 (z l E : ℝ) : Bd fun x => jac x * (pot z l x - E) := by simpa using bd_pot z l E 0

/-- Up to a term of rank one, `H ≥ E + δ om`. -/
def Gap (z l E δ : ℝ) : Prop :=
  ∃ Φ : Cf → ℝ, Continuous Φ ∧ ∀ ψ, Test ψ → 0 ≤ Q (fun x => pot z l x - E - δ * om x) ψ + (∫ x, Φ x * ψ x) ^ 2

lemma gam_smooth {ψ} (h : Test ψ) (x) : gam ψ ψ x = kinetic ψ x := by
  simp only [gam, kinetic, D_smooth h.1, ev, un, Fintype.sum_prod_type, Fin.sum_univ_two]; ring

lemma single_int {ψ} (h : Test ψ) (z i) : Integrable (single z ψ i) := by
  refine (integrable_finsetSum _ fun k _ => ?_).add (h.adm.int2 (((bd_jac.smul (2 / 9 * z ^ 2)).add ((bd_inv i.castSucc).smul (-z))).congr fun x _ => ?_))
  --> k : Fin 2;  x✝ : k ∈ Finset.univ
  --> ⊢ Integrable (fun x => (fderiv ℝ ψ x) (Pi.single i (un k)) ^ 2 / 2) volume
  · simpa only [D_smooth h.1, sq, ev] using (h.adm.intDD h.adm.1.1 (i, k)).div_const 2
  --> x : Cf;  x✝ : U x
  --> ⊢ 2 / 9 * z ^ 2 * jac x + -z * (jac x * (rr i.castSucc x)⁻¹) = jac x * (2 / 9 * z ^ 2 - z / ‖x i‖)
  · have : rr i.castSucc x = ‖x i‖ := by fin_cases i <;> rfl
    rw [this]; /-> ⊢ 2 / 9 * z ^ 2 * jac x + -z * (jac x * ‖x i‖⁻¹) = jac x * (2 / 9 * z ^ 2 - z / ‖x i‖) -/ ring

theorem temple {z l E ε δ A S N : ℝ} {φ P : Cf → ℝ} (hφ : Adm φ) (e0 : 0 < ε) (d0 : 0 < δ) (G : Gap z l (E + ε) δ)
    (hP : ∀ x, U x → lap φ x = (pot z l x - E) * φ x - om x * P x) (hA : HasInt (fun x => om x * (φ x * P x)) A)
    (hS : HasInt (fun x => om x * (P x * P x)) S) (hN : HasInt (fun x => φ x ^ 2) N) (lo : S / δ - A ≤ ε / 2 * N) (up : A < ε * N) :
    (∀ ψ, Test ψ → 0 ≤ Q (fun x => pot z l x - (E - ε)) ψ) ∧ ¬∀ ψ, Test ψ → 0 ≤ Q (fun x => pot z l x - (E + ε)) ψ := by
  obtain ⟨Φ, cΦ, G⟩ := G
  --> Φ : Cf → ℝ;  cΦ : Continuous Φ
  --> G : ∀ (ψ : Cf → ℝ), Test ψ → 0 ≤ Q (fun x => pot z l x - (E + ε) - δ * om x) ψ + (∫ (x : Cf), Φ x * ψ x) ^ 2
  have G {u} (h : Adm u) := extend (bd_pot _ _ _ _) cΦ G h
  --> G : ∀ {u : Cf → ℝ}, Adm u → 0 ≤ Q (fun x => pot z l x - (E + ε) - δ * om x) u + (∫ (x : Cf), Φ x * u x) ^ 2
  have neg (c : ℝ) (hc : 0 ≤ c) : Q (fun x => pot z l x - (E + ε) - c * om x) φ < 0 := by
    have := ((((green hφ.1.1 hφ).add hA).add (hN.mul (-ε))).add ((hφ.Q (bd_pot z l (E + ε) c)).mul (-1))).ae_nonneg <| ae_U.mono fun x hx =>
      (mul_nonneg (mul_nonneg hc (om_pos hx).le) (sq_nonneg (φ x))).trans_eq (by rw [hP x hx]; /-> x : Cf;  hx : U x  ⊢ c * om x * φ x ^ 2 = gam φ φ x + ((pot z l x - E) * φ x - om x * P x) * φ x + om x * (φ x * P x) + -ε * φ x ^ 2 + -1 * (gam φ φ x + (pot z l x - (E + ε) - c * om x) * φ x ^ 2) -/ ring)
    --> this : 0 ≤ 0 + A + -ε * N + -1 * Q (fun x => pot z l x - (E + ε) - c * om x) φ
    linarith
  refine ⟨fun ψ h => ?_, fun H => ?_⟩
  --> ψ : Cf → ℝ;  h : Test ψ  ⊢ 0 ≤ Q (fun x => pot z l x - (E - ε)) ψ
  · have ne : ∫ x, Φ x * φ x ≠ 0 := fun e => by have := G hφ; rw [e] at this; /-> e : ∫ (x : Cf), Φ x * φ x = 0;  this : 0 ≤ Q (fun x => pot z l x - (E + ε) - δ * om x) φ + 0 ^ 2  ⊢ False -/ linarith [neg δ d0.le]
    obtain ⟨t, ht⟩ : ∃ t, (∫ x, Φ x * ψ x) + -t * ∫ x, Φ x * φ x = 0 := ⟨(∫ x, Φ x * ψ x) / ∫ x, Φ x * φ x, by field_simp; /-> ⊢ (∫ (x : Cf), Φ x * ψ x) * (1 + -1) = 0 -/ ring⟩
    have hχ := h.adm.add (hφ.mul (.const (-t)))
    --> hχ : Adm fun x => ψ x + -t * φ x
    have g := G hχ
    --> g : 0 ≤ (Q (fun x => pot z l x - (E + ε) - δ * om x) fun x => ψ x + -t * φ x) + (∫ (x : Cf), Φ x * (ψ x + -t * φ x)) ^ 2
    have bΦ := bd_jac.mul (.cont cΦ)
    --> bΦ : Bd fun x => jac x * Φ x
    rw [(((hasInt (h.adm.int bΦ)).add ((hasInt (hφ.int bΦ)).mul (-t))).congr (fun x => by ring) ht : HasInt (fun x => Φ x * (ψ x + -t * φ x)) 0).2] at g
    --> g : 0 ≤ (Q (fun x => pot z l x - (E + ε) - δ * om x) fun x => ψ x + -t * φ x) + 0 ^ 2
    have := (((((((h.adm.Q (bd_pot0 z l (E - ε))).add ((hχ.Q (bd_pot z l (E + ε) δ)).mul (-1))).add ((green hφ.1.1 hχ).mul (-2 * t))).add
      ((green hφ.1.1 hφ).mul (-t ^ 2))).add (hA.mul (-t ^ 2))).add (hS.mul (t ^ 2 / δ))).add (hN.mul (-ε / 2 * t ^ 2))).ae_nonneg <| ae_U.mono fun x hx => by
        --> x : Cf;  hx : U x
        --> ⊢ 0 ≤ gam ψ ψ x + (pot z l x - (E - ε)) * ψ x ^ 2 + -1 * (gam (fun x => ψ x + -t * φ x) (fun x => ψ x + -t * φ x) x + (pot z l x - (E + ε) - δ * om x) * (ψ x + -t * φ x) ^ 2) + -2 * t * (gam φ (fun x => ψ x + -t * φ x) x + lap φ x * (ψ x + -t * φ x)) + -t ^ 2 * (gam φ φ x + lap φ x * φ x) + -t ^ 2 * (om x * (φ x * P x)) + t ^ 2 / δ * (om x * (P x * P x)) + -ε / 2 * t ^ 2 * φ x ^ 2
        have o := om_pos hx
        --> o : 0 < om x
        refine le_of_le_of_eq (b := om x / δ * (δ * (ψ x - t * φ x) + t * P x) ^ 2 + ε / 2 * (2 * ψ x - t * φ x) ^ 2) (by positivity) ?_
        --> ⊢ om x / δ * (δ * (ψ x - t * φ x) + t * P x) ^ 2 + ε / 2 * (2 * ψ x - t * φ x) ^ 2 = …
        simp only [hP x hx, gam, fun d => ((h.adm.1.1.jet d).1.add ((HD.const (-t)).mul (hφ.1.1.jet d).1)).eq hx, Fintype.sum_prod_type, Fin.sum_univ_two]
        field_simp; ring
    --> this : 0 ≤ (Q (fun x => pot z l x - (E - ε)) ψ + -1 * Q (fun x => pot z l x - (E + ε) - δ * om x) fun x => ψ x + -t * φ x) + -2 * t * 0 + -t ^ 2 * 0 + -t ^ 2 * A + t ^ 2 / δ * S + -ε / 2 * t ^ 2 * N
    linear_combination g + this + mul_le_mul_of_nonneg_left lo (sq_nonneg t)
  --> H : ∀ (ψ : Cf → ℝ), Test ψ → 0 ≤ Q (fun x => pot z l x - (E + ε)) ψ  ⊢ False
  · have := extend (Φ := fun _ => 0) (bd_pot0 z l (E + ε)) continuous_const (by simpa using H) hφ
    --> this : 0 ≤ Q (fun x => pot z l x - (E + ε)) φ + (∫ (x : Cf), 0 * φ x) ^ 2
    have n := neg 0 le_rfl
    --> n : Q (fun x => pot z l x - (E + ε) - 0 * om x) φ < 0
    simp at this n; /-> this : 0 ≤ Q (fun x => pot z l x - (E + ε)) φ;  n : Q (fun x => pot z l x - (E + ε)) φ < 0 -/ linarith

lemma Q_mono {z l E} (hl : l ≤ 1) {ψ} (h : Test ψ) : Q (fun x => pot z l x - E) ψ ≤ Q (fun x => pot z 1 x - E) ψ :=
  integral_mono (h.adm.Q (bd_pot0 z l E)).1 (h.adm.Q (bd_pot0 z 1 E)).1 fun x => by simp only [pot, rr]; /-> ⊢ gam ψ ψ x + (l / ‖Lm 2 x‖ - z / ‖Lm 0 x‖ - z / ‖Lm 1 x‖ - E) * ψ x ^ 2 ≤ gam ψ ψ x + (1 / ‖Lm 2 x‖ - z / ‖Lm 0 x‖ - z / ‖Lm 1 x‖ - E) * ψ x ^ 2 -/ gcongr

lemma claim_iff (E : ℝ) : Claim E ↔ ∀ ψ, Test ψ → 0 ≤ Q (fun x => pot Z 1 x - E) ψ := by
  have key {ψ} (h : Test ψ) : ∫ x, kinetic ψ x + potential [(Z, 0)] x * ψ x ^ 2 = Q (fun x => pot Z 1 x - E) ψ + E * ∫ x, ψ x ^ 2 := by
    have n : Integrable fun x => ψ x ^ 2 := by simpa using h.adm.int2 (bd_jac.mul (.const 1))
    refine (((h.adm.Q (bd_pot0 Z 1 E)).add ((hasInt n).mul E)).congr (fun x => ?_) rfl).2
    --> x : Cf
    --> ⊢ gam ψ ψ x + (pot Z 1 x - E) * ψ x ^ 2 + E * ψ x ^ 2 = kinetic ψ x + potential [(Z, 0)] x * ψ x ^ 2
    have i0 : Finset.Iio (0 : Fin 2) = ∅ := rfl
    have i1 : Finset.Iio (1 : Fin 2) = {0} := rfl
    simp only [gam_smooth h, potential, Fin.sum_univ_two, i0, i1]; simp [pot, rr, Lm]; /-> ⊢ kinetic ψ x + (‖x 1 - x 0‖⁻¹ - Z / ‖x 0‖ - Z / ‖x 1‖ - E) * ψ x ^ 2 + E * ψ x ^ 2 = kinetic ψ x + (-(Z / ‖x 0‖) + (‖x 1 - x 0‖⁻¹ - Z / ‖x 1‖)) * ψ x ^ 2 -/ ring
  exact ⟨fun c ψ h => by linarith [c ψ h.1 h.2 (fun i j _ _ => by omega), key h], fun c ψ h1 h2 _ => by linarith [c ψ ⟨h1, h2⟩, key ⟨h1, h2⟩]⟩

end DM
end

/-! ## Banded matrices and orthogonal polynomials -/
noncomputable section
namespace DM
open Polynomial Finset

section
variable {M M' : Type*} [AddCommGroup M] [Module ℝ M] [AddCommGroup M'] [Module ℝ M']
/-- Row `j` of a matrix with `n` diagonals, of which `w` are below the main one, applied to the family `e`. -/
def bap (n w : ℕ) (A : ℕ → ℕ → ℝ) (e : ℕ → M) (j : ℕ) : M := ∑ o ∈ range n, if w ≤ j + o then A j o • e (j + o - w) else 0
def bmul (n w n' : ℕ) (A B : ℕ → ℕ → ℝ) (j o : ℕ) : ℝ :=
  ∑ u ∈ range n', if u ≤ o ∧ o - u < n ∧ w ≤ j + (o - u) then A j (o - u) * B (j + (o - u) - w) u else 0

lemma bap_map (L : M →ₗ[ℝ] M') (n w A e j) : L (bap n w A e j) = bap n w A (fun i => L (e i)) j := by
  simp [bap, apply_ite L]

omit [Module ℝ M] in
lemma sum_shift (n n' s : ℕ) (h : n + s ≤ n') (F : ℕ → M) : ∑ o ∈ range n, F o = ∑ o ∈ range n', if s ≤ o ∧ o - s < n then F (o - s) else 0 := by
  rw [← sum_filter]
  --> ⊢ ∑ o ∈ range n, F o = ∑ a ∈ range n' with s ≤ a ∧ a - s < n, F (a - s)
  refine sum_nbij' (· + s) (· - s) ?_ ?_ ?_ ?_ ?_ <;> simp <;> omega

lemma bap_pad {n w n' w' : ℕ} (s : ℕ) (h : n + s ≤ n') (hw : w' = w + s) (A) (e : ℕ → M) (j) :
    bap n w A e j = bap n' w' (fun j o => if s ≤ o ∧ o - s < n then A j (o - s) else 0) e j := by
  rw [bap, sum_shift n n' s h]
  --> ⊢ (∑ o ∈ range n', if s ≤ o ∧ o - s < n then if w ≤ j + (o - s) then A j (o - s) • e (j + (o - s) - w) else 0 else 0) = …
  refine sum_congr rfl fun o _ => ?_
  --> o : ℕ;  x✝ : o ∈ range n'
  --> ⊢ (if s ≤ o ∧ o - s < n then … else 0) = if w' ≤ j + o then … j o • e (j + o - w') else 0
  beta_reduce; /-> ⊢ … = if w' ≤ j + o then (if s ≤ o ∧ o - s < n then A j (o - s) else 0) • e (j + o - w') else 0 -/ split_ifs <;> first | omega | (simp; done) | (congr 2; omega)

lemma bap_bap {n w n' w' N W : ℕ} (hN : n + n' ≤ N + 1) (hW : W = w + w') (A B) (e : ℕ → M) (j) :
    bap n w A (bap n' w' B e) j = bap N W (bmul n w n' A B) e j := by
  have ite (p : Prop) [Decidable p] (f : ℕ → M) : (if p then ∑ u ∈ range n', f u else 0) = ∑ u ∈ range n', if p then f u else 0 := by split_ifs <;> simp
  simp only [bap, bmul, smul_sum, sum_smul, ite]
  --> ⊢ (∑ x ∈ range n, ∑ u ∈ range n', if w ≤ j + x then A j x • if w' ≤ j + x - w + u then B (j + x - w) u • e (j + x - w + u - w') else 0 else 0) = ∑ x ∈ range N, ∑ u ∈ range n', if W ≤ j + x then (if u ≤ x ∧ x - u < n ∧ w ≤ j + (x - u) then A j (x - u) * B (j + (x - u) - w) u else 0) • e (j + x - W) else 0
  rw [sum_comm, sum_comm (s := range N)]
  --> ⊢ (∑ y ∈ range n', ∑ x ∈ range n, if w ≤ j + x then A j x • if w' ≤ j + x - w + y then B (j + x - w) y • e (j + x - w + y - w') else 0 else 0) = ∑ y ∈ range n', ∑ x ∈ range N, if W ≤ j + x then (if y ≤ x ∧ x - y < n ∧ w ≤ j + (x - y) then A j (x - y) * B (j + (x - y) - w) y else 0) • e (j + x - W) else 0
  refine sum_congr rfl fun u hu => ?_
  --> u : ℕ;  hu : u ∈ range n'
  --> ⊢ (∑ x ∈ range n, if w ≤ j + x then A j x • if w' ≤ j + x - w + u then B (j + x - w) u • e (j + x - w + u - w') else 0 else 0) = ∑ x ∈ range N, if W ≤ j + x then (if u ≤ x ∧ x - u < n ∧ w ≤ j + (x - u) then A j (x - u) * B (j + (x - u) - w) u else 0) • e (j + x - W) else 0
  rw [sum_shift n N u (by have := mem_range.1 hu; /-> this : u < n'  ⊢ n + u ≤ N -/ omega)]
  --> ⊢ (∑ o ∈ range N, if u ≤ o ∧ o - u < n then if w ≤ j + (o - u) then A j (o - u) • if w' ≤ j + (o - u) - w + u then B (j + (o - u) - w) u • e (j + (o - u) - w + u - w') else 0 else 0 else 0) = …
  refine sum_congr rfl fun o _ => ?_
  --> o : ℕ;  x✝ : o ∈ range N
  --> ⊢ (if u ≤ o ∧ o - u < n then … else 0) = if W ≤ j + o then (if u ≤ o ∧ o - u < n ∧ w ≤ j + (o - u) then A j (o - u) * B (j + (o - u) - w) u else 0) • e (j + o - W) else 0
  split_ifs <;> first | omega | (simp; done) | (rw [mul_smul]; congr 3; omega)

lemma bap_lin (n w) (a b : ℝ) (A B) (e : ℕ → M) (j) : bap n w (fun j o => a * A j o + b * B j o) e j = a • bap n w A e j + b • bap n w B e j := by
  simp only [bap, smul_sum, ← sum_add_distrib]
  --> ⊢ (∑ x ∈ range n, if w ≤ j + x then (a * A j x + b * B j x) • e (j + x - w) else 0) = ∑ x ∈ range n, ((a • if w ≤ j + x then A j x • e (j + x - w) else 0) + b • if w ≤ j + x then B j x • e (j + x - w) else 0)
  exact sum_congr rfl fun o _ => by split_ifs <;> module
end

lemma bap_add (n w A B) (e : ℕ → ℝ) (j) : bap n w (fun j o => A j o + B j o) e j = bap n w A e j + bap n w B e j := by simpa using bap_lin n w 1 1 A B e j
lemma bap_mul (n w) (c : ℝ) (A) (e : ℕ → ℝ) (j) : bap n w (fun j o => c * A j o) e j = c * bap n w A e j := by simpa using bap_lin n w c 0 A A e j
lemma bap_scale (n w A) (e s t : ℕ → ℝ) (ht : ∀ i, t i ≠ 0) (j) :
    bap n w (fun j o => A j o * t (j + o - w) / s j) (fun i => e i / t i) j = bap n w A e j / s j := by
  simp only [bap, sum_div, smul_eq_mul]
  --> ⊢ (∑ x ∈ range n, if w ≤ j + x then A j x * t (j + x - w) / s j * (e (j + x - w) / t (j + x - w)) else 0) = ∑ i ∈ range n, (if w ≤ j + i then A j i * e (j + i - w) else 0) / s j
  exact sum_congr rfl fun o _ => by have := ht (j + o - w); /-> o : ℕ;  x✝ : o ∈ range n;  this : t (j + o - w) ≠ 0  ⊢ (if w ≤ j + o then A j o * t (j + o - w) / s j * (e (j + o - w) / t (j + o - w)) else 0) = (if w ≤ j + o then A j o * e (j + o - w) else 0) / s j -/ split_ifs <;> [field_simp; simp]

lemma gather {n n' w c : ℕ} (h : n + c ≤ n' + w + 1) (F : ℕ → ℕ → ℕ → ℝ) (z : ∀ i, n ≤ i → ∀ o t, F i o t = 0) :
    (∑ i ∈ range n, ∑ o ∈ range c, if w ≤ i + o then F i o (i + o - w) else 0) =
      ∑ t ∈ range n', ∑ o ∈ range c, if o ≤ t + w then F (t + w - o) o t else 0 := by
  rw [sum_comm, sum_comm (s := range n')]
  --> ⊢ (∑ y ∈ range c, ∑ x ∈ range n, if w ≤ x + y then F x y (x + y - w) else 0) = ∑ y ∈ range c, ∑ x ∈ range n', if y ≤ x + w then F (x + w - y) y x else 0
  refine sum_congr rfl fun o ho => ?_
  --> o : ℕ;  ho : o ∈ range c
  --> ⊢ (∑ x ∈ range n, if w ≤ x + o then F x o (x + o - w) else 0) = ∑ x ∈ range n', if o ≤ x + w then F (x + w - o) o x else 0
  have ho := mem_range.1 ho
  --> ho : o < c
  trans ∑ t ∈ range n', if o ≤ t + w ∧ t + w - o < n then F (t + w - o) o t else 0
  --> ⊢ … = ∑ t ∈ range n', if o ≤ t + w ∧ t + w - o < n then F (t + w - o) o t else 0
  · rw [← sum_filter, ← sum_filter]
    --> ⊢ ∑ a ∈ range n with w ≤ a + o, F a o (a + o - w) = ∑ a ∈ range n' with o ≤ a + w ∧ a + w - o < n, F (a + w - o) o a
    refine sum_nbij' (· + o - w) (· + w - o) ?_ ?_ ?_ ?_ ?_ <;> simp only [mem_filter, mem_range] <;> intro a ha <;> first | omega | (congr 1; omega)
  --> ⊢ (∑ t ∈ range n', if o ≤ t + w ∧ t + w - o < n then F (t + w - o) o t else 0) = …
  · exact sum_congr rfl fun t _ => by split_ifs <;> first | rfl | omega | exact (z _ (by omega) _ _).symm

lemma bap_gather {n n' w c : ℕ} (h : n + c ≤ n' + w + 1) (A) (x e : ℕ → ℝ) (z : ∀ i, n ≤ i → x i = 0) :
    ∑ i ∈ range n, x i * bap c w A e i = ∑ t ∈ range n', (∑ o ∈ range c, if o ≤ t + w then x (t + w - o) * A (t + w - o) o else 0) * e t := by
  simpa only [bap, mul_sum, sum_mul, mul_ite, ite_mul, mul_zero, zero_mul, smul_eq_mul, mul_assoc] using
    gather h (fun i o t => x i * A i o * e t) fun i hi o t => by simp [z i hi]

/-- The stencil on the angular functions. -/
def aap (A : ℕ → ℕ → ℕ → ℕ → ℝ) (Y : ℕ → ℕ → ℝ) (k j : ℕ) : ℝ :=
  ∑ dk ∈ range 3, if 1 ≤ k + dk then bap 7 (1 + 2 * dk) (A k dk) (Y (k + dk - 1)) j else 0
def agather (A : ℕ → ℕ → ℕ → ℕ → ℝ) (x : ℕ → ℕ → ℝ) (k j : ℕ) : ℝ := ∑ dk ∈ range 3, if dk ≤ k + 1 then ∑ o ∈ range 7,
  if o ≤ j + (1 + 2 * dk) then x (k + 1 - dk) (j + (1 + 2 * dk) - o) * A (k + 1 - dk) dk (j + (1 + 2 * dk) - o) o else 0 else 0

lemma aap_gather (K : ℕ) (A) (x Y : ℕ → ℕ → ℝ) (z : ∀ k j, K ≤ k ∨ K ≤ j → x k j = 0) :
    ∑ k ∈ range K, ∑ j ∈ range K, x k j * aap A Y k j = ∑ k ∈ range (K + 1), ∑ j ∈ range (K + 5), agather A x k j * Y k j := by
  have := gather (n := K) (n' := K + 1) (w := 1) (c := 3) le_rfl (fun k dk t => ∑ j ∈ range K, x k j * bap 7 (1 + 2 * dk) (A k dk) (Y t) j)
    fun k hk _ _ => by simp [z k _ (.inl hk)]
  --> this : (∑ i ∈ range K, ∑ o ∈ range 3, if 1 ≤ i + o then ∑ j ∈ range K, x i j * bap 7 (1 + 2 * o) (A i o) (Y (i + o - 1)) j else 0) = ∑ t ∈ range (K + 1), ∑ o ∈ range 3, if o ≤ t + 1 then ∑ j ∈ range K, x (t + 1 - o) j * bap 7 (1 + 2 * o) (A (t + 1 - o) o) (Y t) j else 0
  refine Eq.trans (sum_congr rfl fun k _ => ?_) (this.trans (sum_congr rfl fun k _ => ?_))
  --> k : ℕ;  x✝ : k ∈ range K
  --> ⊢ ∑ j ∈ range K, x k j * aap A Y k j = ∑ o ∈ range 3, if 1 ≤ k + o then ∑ j ∈ range K, x k j * bap 7 (1 + 2 * o) (A k o) (Y (k + o - 1)) j else 0
  · simp only [aap, mul_sum]; rw [sum_comm]
    --> ⊢ (∑ y ∈ range 3, ∑ x_1 ∈ range K, x k x_1 * if 1 ≤ k + y then bap 7 (1 + 2 * y) (A k y) (Y (k + y - 1)) x_1 else 0) = …
    exact sum_congr rfl fun dk _ => by split_ifs <;> simp
  --> k : ℕ;  x✝ : k ∈ range (K + 1)
  --> ⊢ (∑ o ∈ range 3, if o ≤ k + 1 then ∑ j ∈ range K, x (k + 1 - o) j * bap 7 (1 + 2 * o) (A (k + 1 - o) o) (Y k) j else 0) = …
  · simp only [agather, sum_mul]; rw [sum_comm]
    --> ⊢ … = ∑ y ∈ range 3, ∑ x_1 ∈ range (K + 5), (if y ≤ k + 1 then ∑ o ∈ range 7, if o ≤ x_1 + (1 + 2 * y) then x (k + 1 - y) (x_1 + (1 + 2 * y) - o) * A (k + 1 - y) y (x_1 + (1 + 2 * y) - o) o else 0 else 0) * Y k x_1
    refine sum_congr rfl fun dk _ => ?_
    --> dk : ℕ;  x✝ : dk ∈ range 3
    --> ⊢ (if dk ≤ k + 1 then ∑ j ∈ range K, x (k + 1 - dk) j * bap 7 (1 + 2 * dk) (A (k + 1 - dk) dk) (Y k) j else 0) = ∑ x_1 ∈ range (K + 5), (if dk ≤ k + 1 then ∑ o ∈ range 7, if o ≤ x_1 + (1 + 2 * dk) then x (k + 1 - dk) (x_1 + (1 + 2 * dk) - o) * A (k + 1 - dk) dk (x_1 + (1 + 2 * dk) - o) o else 0 else 0) * Y k x_1
    by_cases h : dk ≤ k + 1 <;> simp only [h, if_true, if_false]
    --> h : dk ≤ k + 1  ⊢ … = ∑ x_1 ∈ range (K + 5), (∑ o ∈ range 7, …) * Y k x_1
    · exact bap_gather (by omega) _ _ _ fun j hj => z _ j (.inr hj)
    --> h : ¬dk ≤ k + 1  ⊢ 0 = ∑ x ∈ range (K + 5), 0 * Y k x
    · simp

/-- Integration against a positive weight on the positive axis. -/
structure Weight where
  L : ℝ[X] →ₗ[ℝ] ℝ
  pos : ∀ (b : ℕ) (f : ℝ[X]), f ≠ 0 → 0 < L (X ^ b * (f * f))

namespace Weight
variable (w : Weight)
def mo (b : ℕ) : ℝ[X] →ₗ[ℝ] ℝ := w.L ∘ₗ LinearMap.mulLeft ℝ (X ^ b)
lemma mo_eq (b f) : w.mo b f = w.L (X ^ b * f) := rfl
lemma mo_X (b f) : w.mo b (X * f) = w.mo (b + 1) f := by simp only [mo_eq]; congr 1; /-> ⊢ X ^ b * (X * f) = X ^ (b + 1) * f -/ ring
/-- The monic orthogonal polynomial of degree `j` for the weight times `x ^ b`. -/
def P : ℕ → ℕ → ℝ[X]
  | 0, _ => 1
  | j + 1, b => X * P j (b + 1) - (w.mo (b + 1 + j) (P j (b + 1)) / w.mo (b + j) (P j b)) • P j b
def h (j b : ℕ) : ℝ := w.mo (b + j) (w.P j b)
def q (j b : ℕ) : ℝ := w.h j (b + 1) / w.h j b
def e : ℕ → ℕ → ℝ
  | 0, _ => 0
  | j + 1, b => w.h (j + 1) b / w.h j (b + 1)
def sub (j b : ℕ) : ℝ := (X * w.P j b).coeff j
lemma P_succ (j b) : w.P (j + 1) b = X * w.P j (b + 1) - w.q j b • w.P j b := rfl

lemma coeffs (j b) : (w.P j b).coeff j = 1 ∧ ∀ i, j < i → (w.P j b).coeff i = 0 := by
  induction j generalizing b with
  --> ⊢ (w.P 0 b).coeff 0 = 1 ∧ ∀ (i : ℕ), 0 < i → (w.P 0 b).coeff i = 0
  | zero => exact ⟨by simp [P], fun i hi => by simp [P, coeff_one, hi.ne']⟩
  | succ j ih =>
    --> ih : ∀ (b : ℕ), (w.P j b).coeff j = 1 ∧ ∀ (i : ℕ), j < i → (w.P j b).coeff i = 0
    --> ⊢ (w.P (j + 1) b).coeff (j + 1) = 1 ∧ ∀ (i : ℕ), j + 1 < i → (w.P (j + 1) b).coeff i = 0
    refine ⟨by simp [P_succ, (ih _).1, (ih b).2], ?_⟩
    --> ⊢ ∀ (i : ℕ), j + 1 < i → (w.P (j + 1) b).coeff i = 0
    rintro (_ | i) hi; /-> hi : j + 1 < 0  ⊢ (w.P (j + 1) b).coeff 0 = 0 -/ omega
    --> i : ℕ;  hi : j + 1 < i + 1  ⊢ (w.P (j + 1) b).coeff (i + 1) = 0
    simp [P_succ, (ih _).2 i (by omega), (ih b).2 (i + 1) (by omega)]
lemma top (j b) : (w.P j b).coeff j = 1 := (w.coeffs j b).1
lemma high {j b i} (h : j < i) : (w.P j b).coeff i = 0 := (w.coeffs j b).2 i h

lemma pair {n b : ℕ} {f g : ℝ[X]} (hg : ∀ i, n < i → g.coeff i = 0) (hf : ∀ i < n, w.mo (b + i) f = 0) :
    w.L (X ^ b * (g * f)) = g.coeff n * w.mo (b + n) f := by
  have : X ^ b * (g * f) = ∑ i ∈ range (n + 1), g.coeff i • (X ^ (b + i) * f) := by
    conv_lhs => rw [g.as_sum_range_C_mul_X_pow' (Nat.lt_succ_of_le (natDegree_le_iff_coeff_eq_zero.2 hg))]
    --> ⊢ X ^ b * ((∑ i ∈ range n.succ, C (g.coeff i) * X ^ i) * f) = ∑ i ∈ range (n + 1), g.coeff i • (X ^ (b + i) * f)
    rw [sum_mul, mul_sum]; /-> ⊢ ∑ i ∈ range n.succ, X ^ b * (C (g.coeff i) * X ^ i * f) = ∑ i ∈ range (n + 1), g.coeff i • (X ^ (b + i) * f) -/ exact sum_congr rfl fun i _ => by rw [smul_eq_C_mul]; /-> i : ℕ;  x✝ : i ∈ range (n + 1)  ⊢ X ^ b * (C (g.coeff i) * X ^ i * f) = C (g.coeff i) * (X ^ (b + i) * f) -/ ring
  rw [this, map_sum, sum_range_succ, sum_eq_zero fun i hi => by simp [← mo_eq, hf i (mem_range.1 hi)]]; /-> ⊢ 0 + w.L (g.coeff n • (X ^ (b + n) * f)) = g.coeff n * (w.mo (b + n)) f -/ simp [mo_eq]

lemma pos_of {j b} (H : ∀ i < j, w.mo (b + i) (w.P j b) = 0) : 0 < w.h j b := by
  have := w.pos b (w.P j b) fun e => by simpa [e] using w.top j b
  --> this : 0 < w.L (X ^ b * (w.P j b * w.P j b))
  rwa [w.pair (w.coeffs j b).2 H, top, one_mul] at this
lemma orth {j b i} (hi : i < j) : w.mo (b + i) (w.P j b) = 0 := by
  induction j generalizing b i with
  --> hi : i < 0  ⊢ (w.mo (b + i)) (w.P 0 b) = 0
  | zero => omega
  | succ j ih =>
    --> ih : ∀ {b i : ℕ}, i < j → (w.mo (b + i)) (w.P j b) = 0;  hi : i < j + 1
    --> ⊢ (w.mo (b + i)) (w.P (j + 1) b) = 0
    rw [P_succ, map_sub, map_smul, mo_X, add_right_comm]
    --> ⊢ (w.mo (b + 1 + i)) (w.P j (b + 1)) - w.q j b • (w.mo (b + i)) (w.P j b) = 0
    obtain hi | rfl := Nat.lt_succ_iff_lt_or_eq.1 hi
    --> hi : i < j
    · simp [ih hi]
    --> ih : ∀ {b i_1 : ℕ}, i_1 < i → (w.mo (b + i_1)) (w.P i b) = 0;  hi : i < i + 1
    --> ⊢ (w.mo (b + 1 + i)) (w.P i (b + 1)) - w.q i b • (w.mo (b + i)) (w.P i b) = 0
    · exact sub_eq_zero.2 (div_mul_cancel₀ (w.h i (b + 1)) (w.pos_of fun _ => ih).ne').symm
lemma h_pos (j b) : 0 < w.h j b := w.pos_of fun _ => w.orth
lemma mo_h (j b) : w.mo (b + j) (w.P j b) = w.h j b := rfl
lemma h_q (j b) : w.h j (b + 1) = w.q j b * w.h j b := (div_mul_cancel₀ _ (w.h_pos j b).ne').symm
lemma h_e (j b) : w.h (j + 1) b = w.e (j + 1) b * w.h j (b + 1) := (div_mul_cancel₀ _ (w.h_pos _ _).ne').symm

lemma gram (b i j) : w.L (X ^ b * (w.P i b * w.P j b)) = if i = j then w.h j b else 0 := by
  wlog le : i ≤ j
  --> this : ∀ (w : Weight) (b i j : ℕ), i ≤ j → w.L (X ^ b * (w.P i b * w.P j b)) = if i = j then w.h j b else 0
  --> le : ¬i ≤ j
  · rw [mul_comm (w.P i b), this w b j i (by omega), if_neg (by omega), if_neg (by omega)]
  --> le : i ≤ j
  rw [w.pair (n := j) (fun _ h => w.high (by omega)) fun _ => w.orth]
  --> ⊢ (w.P i b).coeff j * (w.mo (b + j)) (w.P j b) = if i = j then w.h j b else 0
  split_ifs with e
  --> e : i = j  ⊢ (w.P i b).coeff j * (w.mo (b + j)) (w.P j b) = w.h j b
  · simp [e, top, h]
  --> e : ¬i = j  ⊢ (w.P i b).coeff j * (w.mo (b + j)) (w.P j b) = 0
  · simp [w.high (show i < j by omega)]

lemma unique (n b : ℕ) {f g : ℝ[X]} (hc : ∀ i, n ≤ i → f.coeff i = g.coeff i) (hm : ∀ i < n, w.mo (b + i) f = w.mo (b + i) g) : f = g := by
  by_contra ne
  --> ne : ¬f = g  ⊢ False
  have := w.pos b _ (sub_ne_zero.2 ne)
  --> this : 0 < w.L (X ^ b * ((f - g) * (f - g)))
  rw [w.pair (n := n) (fun i hi => by simp [hc i hi.le]) fun i hi => by simp [hm i hi]] at this
  --> this : 0 < (f - g).coeff n * (w.mo (b + n)) (f - g)
  simp [hc n le_rfl] at this

lemma P_e (j b) : w.P j b = w.P j (b + 1) + w.e j b • w.P (j - 1) (b + 1) := by
  rcases j with _ | j
  --> ⊢ w.P 0 b = w.P 0 (b + 1) + w.e 0 b • w.P (0 - 1) (b + 1)
  · simp [P, e]
  --> ⊢ w.P (j + 1) b = w.P (j + 1) (b + 1) + w.e (j + 1) b • w.P (j + 1 - 1) (b + 1)
  refine w.unique (j + 1) (b + 1) (fun i hi => ?_) fun i hi => ?_
  --> i : ℕ;  hi : j + 1 ≤ i
  --> ⊢ (w.P (j + 1) b).coeff i = (w.P (j + 1) (b + 1) + w.e (j + 1) b • w.P (j + 1 - 1) (b + 1)).coeff i
  · obtain rfl | hi := hi.eq_or_lt <;> simp (disch := omega) [top, high]
  --> i : ℕ;  hi : i < j + 1
  --> ⊢ (w.mo (b + 1 + i)) (w.P (j + 1) b) = (w.mo (b + 1 + i)) (w.P (j + 1) (b + 1) + …)
  · rw [map_add, w.orth hi, map_smul, Nat.add_sub_cancel]
    --> ⊢ (w.mo (b + 1 + i)) (w.P (j + 1) b) = 0 + w.e (j + 1) b • (w.mo (b + 1 + i)) (w.P j (b + 1))
    conv_lhs => rw [show b + 1 + i = b + (i + 1) by omega]
    --> ⊢ (w.mo (b + (i + 1))) (w.P (j + 1) b) = 0 + w.e (j + 1) b • (w.mo (b + 1 + i)) (w.P j (b + 1))
    obtain hi | rfl := Nat.lt_succ_iff_lt_or_eq.1 hi
    --> hi : i < j
    · simp (disch := omega) [orth]
    --> hi : i < i + 1
    --> ⊢ (w.mo (b + (i + 1))) (w.P (i + 1) b) = 0 + w.e (i + 1) b • (w.mo (b + 1 + i)) (w.P i (b + 1))
    · simp [mo_h, h_e]
lemma sub_q (j b) : w.sub (j + 1) b = w.sub j (b + 1) - w.q j b := by simp [sub, P_succ, top]
lemma sub_e (j b) : w.sub j b = w.sub j (b + 1) + w.e j b := by
  rw [sub, P_e]; /-> ⊢ (X * (w.P j (b + 1) + w.e j b • w.P (j - 1) (b + 1))).coeff j = w.sub j (b + 1) + w.e j b -/ rcases j with _ | j <;> simp [sub, top, e]
lemma sub_sum (j b) : w.sub j b = -∑ i ∈ range j, (w.q i b + w.e i b) := by
  induction j with
  --> ⊢ w.sub 0 b = -∑ i ∈ range 0, (w.q i b + w.e i b)
  | zero => simp [sub]
  --> ih : w.sub j b = -∑ i ∈ range j, (w.q i b + w.e i b)
  --> ⊢ w.sub (j + 1) b = -∑ i ∈ range (j + 1), (w.q i b + w.e i b)
  | succ j ih => rw [sum_range_succ]; /-> ⊢ w.sub (j + 1) b = -(∑ x ∈ range j, (w.q x b + w.e x b) + (w.q j b + w.e j b)) -/ linarith [w.sub_q j b, w.sub_e j b]

/-- Rutishauser's rhombus rules determine the recurrence coefficients. -/
lemma rhombus {Q E : ℕ → ℕ → ℝ} (e0 : ∀ b, E 0 b = 0) (q0 : ∀ b, Q 0 b = w.L (X ^ (b + 1)) / w.L (X ^ b))
    (re : ∀ j b, E (j + 1) b = Q j (b + 1) + E j (b + 1) - Q j b)
    (rq : ∀ j b, Q (j + 1) b = E (j + 1) (b + 1) * Q j (b + 1) / E (j + 1) b) (j b) : Q j b = w.q j b ∧ E j b = w.e j b := by
  induction j generalizing b with
  --> ⊢ Q 0 b = w.q 0 b ∧ E 0 b = w.e 0 b
  | zero => simp [e0, q0, q, e, h, P, mo_eq]
  | succ j ih =>
    --> ih : ∀ (b : ℕ), Q j b = w.q j b ∧ E j b = w.e j b
    --> ⊢ Q (j + 1) b = w.q (j + 1) b ∧ E (j + 1) b = w.e (j + 1) b
    have a (b) : E (j + 1) b = w.e (j + 1) b := by
      simp only [re, ih]; /-> ⊢ w.q j (b + 1) + w.e j (b + 1) - w.q j b = w.e (j + 1) b -/ linarith [w.sub_q j b, w.sub_q j (b + 1), w.sub_e (j + 1) b, w.sub_e j (b + 1)]
    refine ⟨?_, a b⟩
    --> ⊢ Q (j + 1) b = w.q (j + 1) b
    have := w.h_pos (j + 1) b; have := w.h_pos j (b + 1); have := w.h_pos j (b + 1 + 1)
    --> this✝¹ : 0 < w.h (j + 1) b;  this✝ : 0 < w.h j (b + 1);  this : 0 < w.h j (b + 1 + 1)
    simp only [rq, a, ih, e, q]; /-> ⊢ w.h (j + 1) (b + 1) / w.h j (b + 1 + 1) * (w.h j (b + 1 + 1) / w.h j (b + 1)) / (w.h (j + 1) b / w.h j (b + 1)) = w.h (j + 1) (b + 1) / w.h (j + 1) b -/ field_simp

lemma q_step (j b) : X * w.P j (b + 1) = bap 2 0 (fun j u => if u = 0 then w.q j b else 1) (w.P · b) j := by
  simp [bap, sum_range_succ, P_succ]
lemma e_step (j b) : w.P j b = bap 2 1 (fun j u => if u = 0 then w.e j b else 1) (w.P · (b + 1)) j := by
  rw [P_e]; /-> ⊢ w.P j (b + 1) + w.e j b • w.P (j - 1) (b + 1) = … -/ rcases j with _ | j <;> simp [bap, sum_range_succ, e, add_comm]
def jacobi (b j o : ℕ) : ℝ := if o = 0 then w.e j b * w.q (j - 1) b else if o = 1 then w.q j b + w.e j b else 1
lemma three_term (j b) : X * w.P j b = bap 3 1 (w.jacobi b) (w.P · b) j := by
  have a (j) : X * w.P j (b + 1) = w.P (j + 1) b + w.q j b • w.P j b := by simp [P_succ]
  rw [P_e, mul_add, mul_smul_comm, a, a]
  --> ⊢ w.P (j + 1) b + w.q j b • w.P j b + w.e j b • (w.P (j - 1 + 1) b + w.q (j - 1) b • w.P (j - 1) b) = …
  rcases j with _ | j <;> simp [bap, sum_range_succ, jacobi, show w.e 0 b = 0 from rfl] <;> module
lemma h_succ (j b) : w.h (j + 1) b = w.h j b * w.jacobi b (j + 1) 0 := by rw [h_e, h_q]; simp [jacobi]; /-> ⊢ w.e (j + 1) b * (w.q j b * w.h j b) = w.h j b * (w.e (j + 1) b * w.q j b) -/ ring
end Weight

/-- The weight `ρ t dt` on `(0, a)`, carried to the positive axis by `g`. -/
def mkWeight (a : ℝ) (ρ g : ℝ → ℝ) (ha : 0 < a) (cρ : Continuous ρ) (cg : Continuous g) (inj : Set.InjOn g (Set.Ioo 0 a))
    (hp : ∀ t ∈ Set.Ioo 0 a, 0 < ρ t ∧ 0 < g t) (hn : ∀ t ∈ Set.Ioc 0 a, 0 ≤ ρ t ∧ 0 ≤ g t) : Weight where
  L := ⟨⟨fun f => ∫ t in 0..a, f.eval (g t) * ρ t, fun f f' => by
    --> ⊢ ∫ (t : ℝ) in 0..a, eval (g t) (f + f') * ρ t = (∫ (t : ℝ) in 0..a, eval (g t) f * ρ t) + ∫ (t : ℝ) in 0..a, eval (g t) f' * ρ t
    simp only [eval_add, add_mul]; /-> ⊢ ∫ (t : ℝ) in 0..a, eval (g t) f * ρ t + eval (g t) f' * ρ t = … -/ exact intervalIntegral.integral_add (Continuous.intervalIntegrable (by fun_prop) _ _) (Continuous.intervalIntegrable (by fun_prop) _ _)⟩,
    fun c f => by simp [mul_assoc]⟩
  pos b f ne := by
    --> ⊢ 0 < { toFun := fun f => ∫ (t : ℝ) in 0..a, eval (g t) f * ρ t, map_add' := ⋯, map_smul' := ⋯ } (X ^ b * (f * f))
    obtain ⟨_, ⟨t, ht, rfl⟩, nr⟩ := ((Set.Ioo_infinite ha).image inj).exists_notMem_finite (finite_setOfPred_isRoot ne)
    --> t : ℝ;  ht : t ∈ Set.Ioo 0 a;  nr : g t ∉ {x | f.IsRoot x}
    refine intervalIntegral.integral_pos ha (by fun_prop) (fun t ht => ?_) ⟨t, Set.Ioo_subset_Icc_self ht, ?_⟩ <;> simp only [eval_mul, eval_pow, eval_X, ← sq]
    --> ht✝ : t✝ ∈ Set.Ioo 0 a;  nr : g t✝ ∉ {x | f.IsRoot x};  ht : t ∈ Set.Ioc 0 a
    --> ⊢ 0 ≤ g t ^ b * eval (g t) f ^ 2 * ρ t
    · obtain ⟨_, _⟩ := hn t ht; /-> left✝ : 0 ≤ ρ t;  right✝ : 0 ≤ g t -/ positivity
    --> ⊢ 0 < g t ^ b * eval (g t) f ^ 2 * ρ t
    · obtain ⟨_, _⟩ := hp t ht; have : f.eval (g t) ≠ 0 := nr; /-> left✝ : 0 < ρ t;  right✝ : 0 < g t -/ positivity

open Real
def wA : Weight := mkWeight (π / 2) (fun _ => 1) cos (by positivity) continuous_const continuous_cos
  (injOn_cos.mono (Set.Ioo_subset_Icc_self.trans (Set.Icc_subset_Icc_right (by linarith [pi_pos]))))
  (fun t ht => ⟨one_pos, cos_pos_of_mem_Ioo ⟨by linarith [ht.1, pi_pos], ht.2⟩⟩)
  fun t ht => ⟨zero_le_one, cos_nonneg_of_mem_Icc ⟨by linarith [ht.1, pi_pos], ht.2⟩⟩
lemma wA_eq (f) : wA.L f = ∫ t in 0..π / 2, f.eval (cos t) := by simp [wA, mkWeight]
lemma wA_rec (n : ℕ) : wA.L (X ^ (n + 2)) = (n + 1) / (n + 2) * wA.L (X ^ n) := by simp [wA_eq, integral_cos_pow]

def wR (c : ℕ) : Weight := mkWeight 1 (fun x => (1 - x) ^ c) id one_pos (by fun_prop) continuous_id (Set.injOn_id _)
  (fun t ht => ⟨pow_pos (sub_pos.2 ht.2) _, ht.1⟩) fun t ht => ⟨pow_nonneg (sub_nonneg.2 ht.2) _, ht.1.le⟩
lemma wR_eq (c f) : (wR c).L f = ∫ x in (0 : ℝ)..1, f.eval x * (1 - x) ^ c := rfl
attribute [irreducible] wA wR Weight.P
lemma wR_rec (c n : ℕ) : (wR c).L (X ^ (n + 1)) = (n + 1) / (n + c + 2) * (wR c).L (X ^ n) := by
  have : (wR c).L ((n + 1 : ℝ) • X ^ n - (n + c + 2 : ℝ) • X ^ (n + 1)) = 0 := by
    rw [wR_eq, intervalIntegral.integral_eq_sub_of_hasDerivAt (f := fun x : ℝ => x ^ (n + 1) * (1 - x) ^ (c + 1))
      (fun x _ => ((hasDerivAt_pow _ x).fun_mul (((hasDerivAt_id' x).const_sub 1).fun_pow _)).congr_deriv (by simp; /-> x : ℝ;  x✝ : x ∈ Set.uIcc 0 1  ⊢ (↑n + 1) * x ^ n * (1 - x) ^ (c + 1) + -(x ^ (n + 1) * ((↑c + 1) * (1 - x) ^ c)) = ((↑n + 1) * x ^ n - (↑n + ↑c + 2) * x ^ (n + 1)) * (1 - x) ^ c -/ ring))
      (Continuous.intervalIntegrable (by fun_prop) _ _)]
    --> ⊢ 1 ^ (n + 1) * (1 - 1) ^ (c + 1) - 0 ^ (n + 1) * (1 - 0) ^ (c + 1) = 0
    simp
  simp only [map_sub, map_smul, smul_eq_mul] at this
  --> this : (↑n + 1) * (wR c).L (X ^ n) - (↑n + ↑c + 2) * (wR c).L (X ^ (n + 1)) = 0
  field_simp; /-> ⊢ (wR c).L (X ^ (n + 1)) * (↑n + ↑c + 2) = (↑n + 1) * (wR c).L (X ^ n) -/ linarith

lemma wR_coeffs (c j a : ℕ) : ((j : ℝ) + a + 1) * (j + a + c + 1) / ((2 * j + a + c + 1) * (2 * j + a + c + 2)) = (wR c).q j a ∧
    (j : ℝ) * (j + c) / ((2 * j + a + c) * (2 * j + a + c + 1)) = (wR c).e j a := by
  refine (wR c).rhombus (Q := fun j a => ((j : ℝ) + a + 1) * (j + a + c + 1) / ((2 * j + a + c + 1) * (2 * j + a + c + 2)))
    (E := fun j a => (j : ℝ) * (j + c) / ((2 * j + a + c) * (2 * j + a + c + 1))) (by simp) (fun b => ?_) (fun j b => ?_) (fun j b => ?_) j a
  --> b : ℕ
  --> ⊢ (↑0 + ↑b + 1) * (↑0 + ↑b + ↑c + 1) / ((2 * ↑0 + ↑b + ↑c + 1) * (2 * ↑0 + ↑b + ↑c + 2)) = (wR c).L (X ^ (b + 1)) / (wR c).L (X ^ b)
  · have : 0 < (wR c).L (X ^ b) := by simpa using (wR c).pos b 1 one_ne_zero
    rw [wR_rec]; simp; /-> ⊢ (↑b + 1) * (↑b + ↑c + 1) / ((↑b + ↑c + 1) * (↑b + ↑c + 2)) = (↑b + 1) / (↑b + ↑c + 2) * (wR c).L (X ^ b) / (wR c).L (X ^ b) -/ field_simp
  --> b : ℕ
  --> ⊢ ↑(j + 1) * (↑(j + 1) + ↑c) / ((2 * ↑(j + 1) + ↑b + ↑c) * (2 * ↑(j + 1) + ↑b + ↑c + 1)) = (↑j + ↑(b + 1) + 1) * (↑j + ↑(b + 1) + ↑c + 1) / ((2 * ↑j + ↑(b + 1) + ↑c + 1) * (2 * ↑j + ↑(b + 1) + ↑c + 2)) + ↑j * (↑j + ↑c) / ((2 * ↑j + ↑(b + 1) + ↑c) * (2 * ↑j + ↑(b + 1) + ↑c + 1)) - (↑j + ↑b + 1) * (↑j + ↑b + ↑c + 1) / ((2 * ↑j + ↑b + ↑c + 1) * (2 * ↑j + ↑b + ↑c + 2))
  all_goals push_cast; field_simp; ring

/-- The derivative with respect to `log (1 - x)` lowers the Jacobi parameter. -/
lemma ladder (c a n : ℕ) : (X - 1) * derivative (X ^ (a + 1) * (wR c).P n (a + 1)) =
    X ^ a * ((n + a + 1 : ℝ) • (wR c).P (n + 1) a - ((n + c + 1) * (wR c).q n a) • (wR c).P n a) := by
  let T (g : ℝ[X]) := (a + 1 : ℝ) • g + X * derivative g
  have co (g : ℝ[X]) (i) : (T g).coeff i = (i + a + 1) * g.coeff i := by rcases i with _ | i <;> simp [T, coeff_derivative]; /-> ⊢ (↑a + 1) * g.coeff (i + 1) + g.coeff (i + 1) * (↑i + 1) = (↑i + 1 + ↑a + 1) * g.coeff (i + 1) -/ ring
  have mo (g : ℝ[X]) (i : ℕ) : (wR c).mo (a + i) (X * T g - T g) = i * (wR c).mo (a + i) g - (i + c + 1) * (wR c).mo (a + 1 + i) g := by
    induction g using Polynomial.induction_on' with
    --> f : ℝ[X]
    --> hf : ((wR c).mo (a + i)) (X * T f - T f) = ↑i * ((wR c).mo (a + i)) f - (↑i + ↑c + 1) * ((wR c).mo (a + 1 + i)) f
    --> hg : ((wR c).mo (a + i)) (X * T g - T g) = ↑i * ((wR c).mo (a + i)) g - (↑i + ↑c + 1) * ((wR c).mo (a + 1 + i)) g
    --> ⊢ ((wR c).mo (a + i)) (X * T (f + g) - T (f + g)) = ↑i * ((wR c).mo (a + i)) (f + g) - (↑i + ↑c + 1) * ((wR c).mo (a + 1 + i)) (f + g)
    | add f g hf hg => simp only [T, map_add, map_sub, smul_add, mul_add] at hf hg ⊢; /-> hf : ((wR c).mo (a + i)) (X * (↑a + 1) • f) + ((wR c).mo (a + i)) (X * (X * derivative f)) - (((wR c).mo (a + i)) ((↑a + 1) • f) + ((wR c).mo (a + i)) (X * derivative f)) = …;  hg : ((wR c).mo (a + i)) (X * (↑a + 1) • g) + ((wR c).mo (a + i)) (X * (X * derivative g)) - (((wR c).mo (a + i)) ((↑a + 1) • g) + ((wR c).mo (a + i)) (X * derivative g)) = …  ⊢ (long) -/ linarith
    | monomial l y =>
      --> l : ℕ;  y : ℝ
      --> ⊢ ((wR c).mo (a + i)) (X * T ((monomial l) y) - T ((monomial l) y)) = ↑i * ((wR c).mo (a + i)) ((monomial l) y) - (↑i + ↑c + 1) * ((wR c).mo (a + 1 + i)) ((monomial l) y)
      have : T (monomial l y) = (l + a + 1 : ℝ) • monomial l y := by
        ext i; rw [co]; simp only [coeff_smul, coeff_monomial]; /-> ⊢ ((↑i + ↑a + 1) * if l = i then y else 0) = (↑l + ↑a + 1) • if l = i then y else 0 -/ split_ifs with h <;> simp [h]
      rw [this, ← smul_X_eq_monomial]; simp only [map_sub, Weight.mo_X, map_smul]
      --> ⊢ (↑l + ↑a + 1) • y • ((wR c).mo (a + i + 1)) (X ^ l) - (↑l + ↑a + 1) • y • ((wR c).mo (a + i)) (X ^ l) = ↑i * y • ((wR c).mo (a + i)) (X ^ l) - (↑i + ↑c + 1) * y • ((wR c).mo (a + 1 + i)) (X ^ l)
      simp only [Weight.mo_eq, ← pow_add, smul_eq_mul]
      --> ⊢ (↑l + ↑a + 1) * (y * (wR c).L (X ^ (a + i + 1 + l))) - (↑l + ↑a + 1) * (y * (wR c).L (X ^ (a + i + l))) = ↑i * (y * (wR c).L (X ^ (a + i + l))) - (↑i + ↑c + 1) * (y * (wR c).L (X ^ (a + 1 + i + l)))
      rw [show a + i + 1 + l = a + i + l + 1 by omega, show a + 1 + i + l = a + i + l + 1 by omega, wR_rec]; push_cast; field_simp; /-> ⊢ (↑l + ↑a + 1) * y * (wR c).L (X ^ (a + i + l)) * (↑a + ↑i + ↑l + 1 - (↑a + ↑i + ↑l + ↑c + 2)) = y * (wR c).L (X ^ (a + i + l)) * (↑i * (↑a + ↑i + ↑l + ↑c + 2) - (↑a + ↑i + ↑l + 1) * (↑i + ↑c + 1)) -/ ring
  trans X ^ a * (X * T ((wR c).P n (a + 1)) - T ((wR c).P n (a + 1)))
  --> ⊢ … = X ^ a * (X * T ((wR c).P n (a + 1)) - T ((wR c).P n (a + 1)))
  · simp [T, smul_eq_C_mul]; /-> ⊢ (X - 1) * ((↑a + 1) * X ^ a * (wR c).P n (a + 1) + X ^ (a + 1) * derivative ((wR c).P n (a + 1))) = X ^ a * (X * ((↑a + 1) * (wR c).P n (a + 1) + X * derivative ((wR c).P n (a + 1))) - ((↑a + 1) * (wR c).P n (a + 1) + X * derivative ((wR c).P n (a + 1)))) -/ ring
  --> ⊢ X ^ a * (X * T ((wR c).P n (a + 1)) - T ((wR c).P n (a + 1))) = …
  congr 1
  --> ⊢ X * T ((wR c).P n (a + 1)) - T ((wR c).P n (a + 1)) = (↑n + ↑a + 1) • (wR c).P (n + 1) a - …
  refine (wR c).unique (n + 1) a ?_ fun i hi => ?_
  --> ⊢ ∀ (i : ℕ), n + 1 ≤ i → (X * T ((wR c).P n (a + 1)) - T ((wR c).P n (a + 1))).coeff i = ((↑n + ↑a + 1) • (wR c).P (n + 1) a - …).coeff i
  · rintro (_ | i) hi; /-> hi : n + 1 ≤ 0  ⊢ (X * T ((wR c).P n (a + 1)) - T ((wR c).P n (a + 1))).coeff 0 = ((↑n + ↑a + 1) • (wR c).P (n + 1) a - ((↑n + ↑c + 1) * (wR c).q n a) • (wR c).P n a).coeff 0 -/ omega
    --> i : ℕ;  hi : n + 1 ≤ i + 1  ⊢ … (i + 1) = … (i + 1)
    obtain rfl | hi := (Nat.le_of_succ_le_succ hi).eq_or_lt <;> simp (disch := omega) [co, Weight.top, Weight.high]
  --> i : ℕ;  hi : i < n + 1
  --> ⊢ ((wR c).mo (a + i)) (X * T ((wR c).P n (a + 1)) - T ((wR c).P n (a + 1))) = ((wR c).mo (a + i)) ((↑n + ↑a + 1) • (wR c).P (n + 1) a - …)
  · have z : i * (wR c).mo (a + i) ((wR c).P n (a + 1)) = 0 := by
      rcases i with _ | i; /-> hi : 0 < n + 1  ⊢ ↑0 * ((wR c).mo (a + 0)) ((wR c).P n (a + 1)) = 0 -/ simp
      --> hi : i + 1 < n + 1  ⊢ ↑(i + 1) * ((wR c).mo (a + (i + 1))) ((wR c).P n (a + 1)) = 0
      rw [show a + (i + 1) = a + 1 + i by omega, Weight.orth _ (by omega), mul_zero]
    rw [mo, z, map_sub, map_smul, Weight.orth _ hi]
    --> ⊢ 0 - (↑i + ↑c + 1) * ((wR c).mo (a + 1 + i)) ((wR c).P n (a + 1)) = (↑n + ↑a + 1) • 0 - ((wR c).mo (a + i)) (((↑n + ↑c + 1) * (wR c).q n a) • (wR c).P n a)
    obtain hi | rfl := Nat.lt_succ_iff_lt_or_eq.1 hi
    --> hi : i < n
    · simp [Weight.orth _ hi]
    --> hi : i < i + 1;  z : ↑i * ((wR c).mo (a + i)) ((wR c).P i (a + 1)) = 0
    --> ⊢ 0 - (↑i + ↑c + 1) * ((wR c).mo (a + 1 + i)) ((wR c).P i (a + 1)) = (↑i + ↑a + 1) • 0 - ((wR c).mo (a + i)) (((↑i + ↑c + 1) * (wR c).q i a) • (wR c).P i a)
    · simp [Weight.mo_h, Weight.h_q]; /-> ⊢ (↑i + ↑c + 1) * ((wR c).q i a * (wR c).h i a) = (↑i + ↑c + 1) * (wR c).q i a * (wR c).h i a -/ ring

end DM
end

/-! ## A stronger repulsion doesn't bind: a positive supersolution, checked through Bernstein coefficients -/
noncomputable section
namespace DM
open Finset MvPolynomial
open Numerics (critical degrees Ba Bs Bt Bu Bslack pieces degx degp bernstein Bm Bx Bp)

abbrev P3 := MvPolynomial (Fin 3) ℝ
def e3 : ℕ × ℕ × ℕ ≃ (Fin 3 →₀ ℕ) where
  toFun a := Finsupp.equivFunOnFinite.symm ![a.1, a.2.1, a.2.2]
  invFun m := (m 0, m 1, m 2)
  left_inv _ := rfl
  right_inv m := by ext i; /-> i : Fin 3  ⊢ ((fun a => Finsupp.equivFunOnFinite.symm ![a.1, a.2.1, a.2.2]) ((fun m => (m 0, m 1, m 2)) m)) i = m i -/ fin_cases i <;> rfl
@[simp] lemma e3_apply (a i) : e3 a i = ![a.1, a.2.1, a.2.2] i := rfl
def cf (f : P3) (i j k : ℕ) : ℝ := f.coeff (e3 (i, j, k))

section
variable (f g : P3) (c : ℝ) (i j k : ℕ)
lemma cf_add : cf (f + g) i j k = cf f i j k + cf g i j k := coeff_add ..
lemma cf_sub : cf (f - g) i j k = cf f i j k - cf g i j k := coeff_sub ..
lemma cf_smul : cf (c • f) i j k = c * cf f i j k := coeff_smul ..
lemma cf_one : cf 1 i j k = if i = 0 ∧ j = 0 ∧ k = 0 then 1 else 0 := by
  simp [cf, coeff_one, Finsupp.ext_iff, Fin.forall_fin_succ, eq_comm]
lemma cf_X : cf (X 0 * f) i j k = (if i = 0 then 0 else cf f (i - 1) j k) ∧ cf (X 1 * f) i j k = (if j = 0 then 0 else cf f i (j - 1) k) ∧
    cf (X 2 * f) i j k = (if k = 0 then 0 else cf f i j (k - 1)) := by
  refine ⟨?_, ?_, ?_⟩ <;> simp [cf, coeff_X_mul'] <;> congr 2 <;> ext n <;> fin_cases n <;> simp
lemma cf_d : cf (pderiv 0 f) i j k = cf f (i + 1) j k * (i + 1) ∧ cf (pderiv 1 f) i j k = cf f i (j + 1) k * (j + 1) ∧
    cf (pderiv 2 f) i j k = cf f i j (k + 1) * (k + 1) := by
  refine ⟨?_, ?_, ?_⟩ <;> simp only [cf, coeff_pderiv] <;> congr 2 <;> ext n <;> fin_cases n <;> simp
lemma cf_mul : cf (f * g) i j k = ∑ a ∈ range (i + 1), ∑ b ∈ range (j + 1), ∑ c ∈ range (k + 1), cf f a b c * cf g (i - a) (j - b) (k - c) := by
  trans ∑ a ∈ range (i + 1) ×ˢ range (j + 1) ×ˢ range (k + 1), cf f a.1 a.2.1 a.2.2 * cf g (i - a.1) (j - a.2.1) (k - a.2.2)
  swap; /-> ⊢ ∑ a ∈ range (i + 1) ×ˢ range (j + 1) ×ˢ range (k + 1), cf f a.1 a.2.1 a.2.2 * cf g (i - a.1) (j - a.2.1) (k - a.2.2) = … -/ simp only [sum_product]
  --> ⊢ cf (f * g) i j k = ∑ a ∈ range (i + 1) ×ˢ range (j + 1) ×ˢ range (k + 1), cf f a.1 a.2.1 a.2.2 * cf g (i - a.1) (j - a.2.1) (k - a.2.2)
  rw [cf, coeff_mul]; symm
  --> ⊢ … = ∑ x ∈ HasAntidiagonal.antidiagonal (e3 (i, j, k)), coeff x.1 f * coeff x.2 g
  refine sum_nbij' (fun a => (e3 a, e3 (i - a.1, j - a.2.1, k - a.2.2))) (fun m => (m.1 0, m.1 1, m.1 2)) ?_ ?_ (fun _ _ => rfl) ?_ fun _ _ => rfl <;>
    intro a <;> simp [Finsupp.ext_iff, Fin.forall_fin_succ, Prod.ext_iff] <;> omega
end

/-- The degree is at most `a` in `x`, and at most `b` in `p` and `v` together. -/
def Deg (a b : ℕ) (f : P3) : Prop := ∀ i j k, a < i ∨ b < j + k → cf f i j k = 0

namespace Deg
variable {a b a' b' : ℕ} {f g : P3}
lemma mono (h : Deg a b f) (l : a ≤ a' ∧ b ≤ b' := by omega) : Deg a' b' f := fun i j k _ => h i j k (by omega)
lemma add (h : Deg a b f) (h' : Deg a' b' g) : Deg (max a a') (max b b') (f + g) := fun i j k _ => by rw [cf_add, h i j k (by omega), h' i j k (by omega), add_zero]
lemma sub (h : Deg a b f) (h' : Deg a' b' g) : Deg (max a a') (max b b') (f - g) := fun i j k _ => by rw [cf_sub, h i j k (by omega), h' i j k (by omega), sub_zero]
lemma smul (h : Deg a b f) {c : ℝ} : Deg a b (c • f) := fun i j k l => by rw [cf_smul, h i j k l, mul_zero]
lemma one : Deg 0 0 1 := fun i j k _ => by rw [cf_one, if_neg (by omega)]
lemma x (h : Deg a b f) : Deg (a + 1) b (X 0 * f) := fun i j k _ => by simp only [cf_X]; /-> ⊢ (if i = 0 then 0 else cf f (i - 1) j k) = 0 -/ exact ite_eq_left_iff.2 fun _ => h _ _ _ (by omega)
lemma p (h : Deg a b f) : Deg a (b + 1) (X 1 * f) := fun i j k _ => by simp only [cf_X]; /-> ⊢ (if j = 0 then 0 else cf f i (j - 1) k) = 0 -/ exact ite_eq_left_iff.2 fun _ => h _ _ _ (by omega)
lemma v (h : Deg a b f) : Deg a (b + 1) (X 2 * f) := fun i j k _ => by simp only [cf_X]; exact ite_eq_left_iff.2 fun _ => h _ _ _ (by omega)
lemma d (h : Deg a b f) {n} : Deg a b (pderiv n f) := fun i j k _ => by
  --> ⊢ cf ((pderiv n) f) i j k = 0
  obtain rfl | rfl | rfl : n = 0 ∨ n = 1 ∨ n = 2 := by omega
  --> ⊢ cf ((pderiv 0) f) i j k = 0
  all_goals simp only [cf_d]; rw [h _ _ _ (by omega), zero_mul]
lemma mul (h : Deg a b f) (h' : Deg a b g) : Deg (2 * a) (2 * b) (f * g) := fun i j k _ => by
  --> ⊢ cf (f * g) i j k = 0
  rw [cf_mul]; refine sum_eq_zero fun i' _ => sum_eq_zero fun j' _ => sum_eq_zero fun k' _ => ?_
  --> i' : ℕ;  x✝² : i' ∈ range (i + 1);  j' : ℕ;  x✝¹ : j' ∈ range (j + 1);  k' : ℕ
  --> x✝ : k' ∈ range (k + 1)  ⊢ cf f i' j' k' * cf g (i - i') (j - j') (k - k') = 0
  by_cases c : a < i' ∨ b < j' + k'
  --> c : a < i' ∨ b < j' + k'
  · rw [h _ _ _ c, zero_mul]
  --> c : ¬(a < i' ∨ b < j' + k')
  · rw [h' _ _ _ (by omega), mul_zero]
end Deg

def ds (f : P3) : P3 := X 0 * pderiv 0 f - X 0 * (X 0 * pderiv 0 f) - X 1 * pderiv 1 f - X 2 * pderiv 2 f
def cv (f : P3) : P3 := f - X 2 * (X 2 * f)
def mix (f g : P3) : P3 := X 1 * (X 1 * f) - X 2 * (X 2 * f) + X 2 * (g - X 1 * (X 1 * g))
def plap (l : ℝ) (s t u : P3) : P3 := cv (X 1 * (ds s + pderiv 2 t + pderiv 1 u) + u) + (2 : ℝ) • (X 1 * (s - X 2 * t)) + mix (ds u + pderiv 1 s) (pderiv 2 u + pderiv 1 t)
  + (4 : ℝ) • (X 1 * 1) - l • cv 1
def pgrad (s t u : P3) : P3 := X 1 * cv (s * s + t * t + u * u - (2 : ℝ) • 1) + (2 : ℝ) • mix (u * s) (u * t)
def slack (l : ℝ) (s t u : P3) : P3 := X 0 * (plap l s t u - (4 : ℝ) • pgrad s t u) - plap l s t u

lemma slack_deg {a b : ℕ} {s t u : P3} (l : ℝ) (hs : Deg (a + 2) (b + 1) s) (ht : Deg (a + 2) (b + 1) t) (hu : Deg (a + 2) (b + 1) u) :
    Deg (2 * a + 5) (2 * b + 5) (slack l s t u) := by
  have ds {f} (h : Deg (a + 2) (b + 1) f) : Deg (2 * a + 4) (2 * b + 2) (ds f) := (((h.d.x.sub h.d.x.x).sub h.d.p).sub h.d.v).mono
  have cv {a b f} (h : Deg a b f) : Deg a (b + 2) (cv f) := (h.sub h.v.v).mono
  have mix {a b f g} (h : Deg a b f) (k : Deg a b g) : Deg a (b + 3) (mix f g) := ((h.p.p.sub h.v.v).add (k.sub k.p.p).v).mono
  have A : Deg (2 * a + 4) (2 * b + 3) _ := ((((ds hs).add (ht.d (n := 2))).add (hu.d (n := 1))).p.add hu).mono
  --> A : Deg (2 * a + 4) (2 * b + 3) (X 1 * (DM.ds s + (pderiv 2) t + (pderiv 1) u) + u)
  have L : Deg (2 * a + 4) (2 * b + 5) (plap l s t u) :=
    (((((cv A).add (hs.sub ht.v).p.smul).add (mix ((ds hu).add hs.d) (hu.d.add ht.d).mono)).add Deg.one.p.smul).sub (cv Deg.one).smul).mono (by simp only [max_le_iff]; /-> ⊢ ((((2 * a + 4 ≤ 2 * a + 4 ∧ a + 2 ≤ 2 * a + 4 ∧ a + 2 ≤ 2 * a + 4) ∧ 2 * a + 4 ≤ 2 * a + 4 ∧ a + 2 ≤ 2 * a + 4) ∧ 0 ≤ 2 * a + 4) ∧ 0 ≤ 2 * a + 4) ∧ (((2 * b + 3 + 2 ≤ 2 * b + 5 ∧ max (b + 1) (b + 1 + 1) + 1 ≤ 2 * b + 5) ∧ max (2 * b + 2) (b + 1) + 3 ≤ 2 * b + 5) ∧ 0 + 1 ≤ 2 * b + 5) ∧ 0 + 2 ≤ 2 * b + 5 -/ omega)
  have G : Deg (2 * a + 4) (2 * b + 5) (pgrad s t u) :=
    ((cv ((((hs.mul hs).add (ht.mul ht)).add (hu.mul hu)).sub Deg.one.smul)).p.add (mix (hu.mul hs) (hu.mul ht)).smul).mono
  exact ((L.sub G.smul).x.sub L).mono

lemma slack_cf {s t u : P3} (hs : cf s = Bs) (ht : cf t = Bt) (hu : cf u = Bu) : cf (slack critical s t u) = Bslack := by
  have L (i j k) : cf (plap critical s t u) i j k = Numerics.Blap i j k := by
    simp only [plap, cv, mix, ds, cf_add, cf_sub, cf_smul, cf_X, cf_d, cf_one, hs, ht, hu, Numerics.Blap, Numerics.Bsum]
  have G (i j k) : cf (pgrad s t u) i j k = Numerics.Bgrad i j k := by
    simp only [pgrad, cv, mix, cf_add, cf_sub, cf_smul, cf_X, cf_one, cf_mul s, cf_mul t, cf_mul u, hs, ht, hu, Numerics.Bgrad,
      Numerics.Bss, Numerics.Btt, Numerics.Buu, Numerics.Bus, Numerics.But, Numerics.Ts, Numerics.Tt, Numerics.Tu]
  ext i j k; /-> i j k : ℕ  ⊢ cf (slack critical s t u) i j k = Bslack i j k -/ simp only [slack, cf_sub, cf_smul, cf_X, L, G, Bslack]

lemma bern (hp : 0 < pieces) {t : ℝ} (h0 : 0 ≤ t) (h1 : t ≤ 1) (n : ℕ) (c : ℕ → ℝ)
    (H : ∀ b < pieces, ∀ l < n + 1, 0 ≤ ∑ i ∈ range (n + 1), c i * Numerics.bernstein n b l i) : 0 ≤ ∑ i ∈ range (n + 1), c i * t ^ i := by
  have p0 : (0 : ℝ) < pieces := by exact_mod_cast hp
  obtain ⟨b, hb, u0, u1⟩ : ∃ b < pieces, 0 ≤ t * pieces - b ∧ 0 ≤ 1 - (t * pieces - b) := by
    obtain rfl | h1 := h1.eq_or_lt
    --> h0 : 0 ≤ 1;  h1 : 1 ≤ 1  ⊢ ∃ b < pieces, 0 ≤ 1 * ↑pieces - ↑b ∧ 0 ≤ 1 - (1 * ↑pieces - ↑b)
    · exact ⟨pieces - 1, by omega, by simp [Nat.cast_sub hp]⟩
    --> h1 : t < 1
    · have : 0 ≤ t * pieces := by positivity
      exact ⟨⌊t * pieces⌋₊, (Nat.floor_lt this).2 (by nlinarith), by linarith [Nat.floor_le this], by linarith [Nat.lt_floor_add_one (t * pieces)]⟩
  have e : t = (b + 1) / pieces * (t * pieces - b) + b / pieces * (1 - (t * pieces - b)) := by field_simp; /-> ⊢ t * ↑pieces = (↑b + 1) * (t * ↑pieces - ↑b) + ↑b * (1 - (t * ↑pieces - ↑b)) -/ ring
  generalize t * pieces - b = u at *
  --> u : ℝ;  u0 : 0 ≤ u;  u1 : 0 ≤ 1 - u;  e : t = (↑b + 1) / ↑pieces * u + ↑b / ↑pieces * (1 - u)
  have key (i) (hi : i ≤ n) : t ^ i = ∑ l ∈ range (n + 1), Numerics.bernstein n b l i * (u ^ l * (1 - u) ^ (n - l)) := by
    rw [show t ^ i = t ^ i * (u + (1 - u)) ^ (n - i) by simp, e, add_pow, add_pow, sum_mul_sum]
    --> ⊢ ∑ i_1 ∈ range (i + 1), ∑ j ∈ range (n - i + 1), ((↑b + 1) / ↑pieces * u) ^ i_1 * (↑b / ↑pieces * (1 - u)) ^ (i - i_1) * ↑(i.choose i_1) * (u ^ j * (1 - u) ^ (n - i - j) * ↑((n - i).choose j)) = …
    simp only [Numerics.bernstein, sum_mul]; rw [sum_comm (s := range (n + 1))]
    --> ⊢ … = ∑ y ∈ range (i + 1), ∑ x ∈ range (n + 1), (if y ≤ x then ↑(i.choose y) * ((↑b + 1) / ↑pieces) ^ y * (↑b / ↑pieces) ^ (i - y) * ↑((n - i).choose (x - y)) else 0) * (u ^ x * (1 - u) ^ (n - x))
    refine sum_congr rfl fun r hr => ?_
    --> r : ℕ;  hr : r ∈ range (i + 1)
    --> ⊢ ∑ j ∈ range (n - i + 1), ((↑b + 1) / ↑pieces * u) ^ r * (↑b / ↑pieces * (1 - u)) ^ (i - r) * ↑(i.choose r) * … = ∑ x ∈ range (n + 1), (if r ≤ x then ↑(i.choose r) * ((↑b + 1) / ↑pieces) ^ r * (↑b / ↑pieces) ^ (i - r) * ↑((n - i).choose (x - r)) else 0) * (u ^ x * (1 - u) ^ (n - x))
    have hr := mem_range.1 hr
    --> hr : r < i + 1
    rw [sum_shift _ (n + 1) r (by omega)]
    --> ⊢ (∑ o ∈ range (n + 1), if r ≤ o ∧ o - r < n - i + 1 then … * (u ^ (o - r) * (1 - u) ^ (n - i - (o - r)) * ↑((n - i).choose (o - r))) else 0) = …
    refine sum_congr rfl fun l _ => ?_
    --> l : ℕ;  x✝ : l ∈ range (n + 1)
    --> ⊢ (if r ≤ l ∧ l - r < n - i + 1 then … * (u ^ (l - r) * (1 - u) ^ (n - i - (l - r)) * ↑((n - i).choose (l - r))) else 0) = (if r ≤ l then … * ↑((n - i).choose (l - r)) else 0) * (u ^ l * (1 - u) ^ (n - l))
    by_cases a : r ≤ l; swap; /-> a : ¬r ≤ l -/ simp [a]
    --> a : r ≤ l
    by_cases d : l - r < n - i + 1; swap; rw [if_neg (by omega), Nat.choose_eq_zero_of_lt (show n - i < l - r by omega)]; /-> d : ¬l - r < n - i + 1  ⊢ 0 = (if r ≤ l then … * ↑0 else 0) * (u ^ l * (1 - u) ^ (n - l)) -/ simp
    --> d : l - r < n - i + 1
    rw [if_pos ⟨a, d⟩, if_pos a, show n - l = i - r + (n - i - (l - r)) by omega, ← pow_mul_pow_sub u a, pow_add, mul_pow, mul_pow]
    --> ⊢ ((↑b + 1) / ↑pieces) ^ r * u ^ r * ((↑b / ↑pieces) ^ (i - r) * (1 - u) ^ (i - r)) * ↑(i.choose r) * … = … * (u ^ r * u ^ (l - r) * ((1 - u) ^ (i - r) * (1 - u) ^ (n - i - (l - r))))
    generalize 1 - u = w; generalize ((b : ℝ) + 1) / pieces = y; /-> w y : ℝ  ⊢ y ^ r * u ^ r * ((↑b / ↑pieces) ^ (i - r) * w ^ (i - r)) * ↑(i.choose r) * (u ^ (l - r) * w ^ (n - i - (l - r)) * ↑((n - i).choose (l - r))) = ↑(i.choose r) * y ^ r * (↑b / ↑pieces) ^ (i - r) * ↑((n - i).choose (l - r)) * (u ^ r * u ^ (l - r) * (w ^ (i - r) * w ^ (n - i - (l - r)))) -/ ring
  refine (sum_nonneg (s := range (n + 1)) fun l hl => mul_nonneg (H b hb l (mem_range.1 hl)) (show 0 ≤ u ^ l * (1 - u) ^ (n - l) by positivity)).trans_eq ?_
  --> ⊢ ∑ i ∈ range (n + 1), (∑ i_1 ∈ range (n + 1), c i_1 * Numerics.bernstein n b i i_1) * (u ^ i * (1 - u) ^ (n - i)) = ∑ i ∈ range (n + 1), c i * t ^ i
  simp only [sum_mul]; rw [sum_comm]
  --> ⊢ ∑ y ∈ range (n + 1), ∑ x ∈ range (n + 1), c y * Numerics.bernstein n b x y * (u ^ x * (1 - u) ^ (n - x)) = ∑ i ∈ range (n + 1), c i * t ^ i
  exact sum_congr rfl fun i hi => by rw [key i (mem_range_succ_iff.1 hi), mul_sum]; /-> i : ℕ;  hi : i ∈ range (n + 1)  ⊢ ∑ x ∈ range (n + 1), c i * Numerics.bernstein n b x i * (u ^ x * (1 - u) ^ (n - x)) = ∑ i_1 ∈ range (n + 1), c i * (Numerics.bernstein n b i_1 i * (u ^ i_1 * (1 - u) ^ (n - i_1))) -/ simp only [mul_assoc]

/-- What numerics.py says about the supersolution. -/
structure Certificate : Prop where
  even : 0 < pieces ∧ ∀ i < degx + 1, ∀ j < degp + 1, ∀ k < degp / 2 + 1, Bslack i j (2 * k + 1) = 0
  pos : ∀ b < pieces, ∀ l < degx + 1, ∀ b2 < pieces, ∀ l2 < degp + 1, ∀ b3 < pieces, ∀ l3 < degp / 2 + 1,
    0 ≤ ∑ k ∈ range (degp / 2 + 1), Bp b l b2 l2 k * Bm 2 b3 l3 k

lemma Certificate.nonneg (F : Certificate) {f : P3} (hd : Deg degx degp f) (hf : cf f = Bslack) {x p q : ℝ} (x0 : 0 ≤ x) (x1 : x ≤ 1) (p0 : 0 ≤ p) (p1 : p ≤ 1)
    (q1 : q ^ 2 ≤ 1) : 0 ≤ eval ![x, p, p * q] f := by
  let c (i j k) := if 2 * k ≤ j then Bslack i (j - 2 * k) (2 * k) else 0
  have swap (s t : Finset ℕ) (a : ℕ → ℕ → ℝ) (u v : ℕ → ℝ) : ∑ i ∈ s, (∑ j ∈ t, a i j * v j) * u i = ∑ j ∈ t, (∑ i ∈ s, a i j * u i) * v j := by
    simp only [sum_mul]; rw [sum_comm]; /-> ⊢ ∑ y ∈ t, ∑ x ∈ s, a x y * v y * u x = ∑ x ∈ t, ∑ i ∈ s, a i x * u i * v x -/ simp only [mul_right_comm]
  have : 0 ≤ ∑ i ∈ range (degx + 1), (∑ j ∈ range (degp + 1), (∑ k ∈ range (degp / 2 + 1), c i j k * (q ^ 2) ^ k) * p ^ j) * x ^ i := by
    refine bern F.even.1 x0 x1 _ _ fun b hb l hl => ?_
    --> b : ℕ;  hb : b < pieces;  l : ℕ;  hl : l < degx + 1
    --> ⊢ 0 ≤ ∑ i ∈ range (degx + 1), … * Numerics.bernstein degx b l i
    simp only [swap (range (degx + 1))]
    --> ⊢ 0 ≤ ∑ x ∈ range (degp + 1), (∑ j ∈ range (degp / 2 + 1), (∑ i ∈ range (degx + 1), c i x j * Numerics.bernstein degx b l i) * (q ^ 2) ^ j) * p ^ x
    refine bern F.even.1 p0 p1 _ _ fun b2 hb2 l2 hl2 => ?_
    --> b2 : ℕ;  hb2 : b2 < pieces;  l2 : ℕ;  hl2 : l2 < degp + 1
    --> ⊢ 0 ≤ ∑ i ∈ range (degp + 1), (∑ j ∈ range (degp / 2 + 1), (∑ i_1 ∈ range (degx + 1), c i_1 i j * Numerics.bernstein degx b l i_1) * (q ^ 2) ^ j) * Numerics.bernstein degp b2 l2 i
    rw [swap]
    --> ⊢ 0 ≤ ∑ j ∈ range (degp / 2 + 1), (∑ i ∈ range (degp + 1), … * Numerics.bernstein degp b2 l2 i) * (q ^ 2) ^ j
    exact bern F.even.1 (sq_nonneg q) q1 _ _ fun b3 hb3 l3 hl3 => F.pos b hb l hl b2 hb2 l2 hl2 b3 hb3 l3 hl3
  refine this.trans_eq ?_
  --> ⊢ ∑ i ∈ range (degx + 1), (∑ j ∈ range (degp + 1), (∑ k ∈ range (degp / 2 + 1), c i j k * (q ^ 2) ^ k) * p ^ j) * x ^ i = (eval ![x, p, p * q]) f
  trans ∑ a ∈ range (degx + 1) ×ˢ range (degp + 1) ×ˢ range (degp / 2 + 1), c a.1 a.2.1 a.2.2 * (q ^ 2) ^ a.2.2 * p ^ a.2.1 * x ^ a.1
  --> ⊢ … = ∑ a ∈ range (degx + 1) ×ˢ range (degp + 1) ×ˢ range (degp / 2 + 1), c a.1 a.2.1 a.2.2 * (q ^ 2) ^ a.2.2 * p ^ a.2.1 * x ^ a.1
  · simp only [sum_product, sum_mul]
  --> ⊢ ∑ a ∈ range (degx + 1) ×ˢ range (degp + 1) ×ˢ range (degp / 2 + 1), c a.1 a.2.1 a.2.2 * (q ^ 2) ^ a.2.2 * p ^ a.2.1 * x ^ a.1 = (eval ![x, p, p * q]) f
  have le {i j k} {u v w : ℝ} (h : c i j k * u * v * w ≠ 0) : 2 * k ≤ j := by by_contra n; /-> n : ¬2 * k ≤ j  ⊢ False -/ simp [c, n] at h
  have val {i j k} (h : 2 * k ≤ j) : c i j k * (q ^ 2) ^ k * p ^ j * x ^ i = f.coeff (e3 (i, j - 2 * k, 2 * k)) * ∏ n, ![x, p, p * q] n ^ e3 (i, j - 2 * k, 2 * k) n := by
    rw [← pow_mul_pow_sub p h]; simp [c, h, ← hf, cf, Fin.prod_univ_three]; /-> ⊢ coeff (e3 (i, j - 2 * k, 2 * k)) f * (q ^ 2) ^ k * (p ^ (2 * k) * p ^ (j - 2 * k)) * x ^ i = coeff (e3 (i, j - 2 * k, 2 * k)) f * (x ^ i * p ^ (j - 2 * k) * (p * q) ^ (2 * k)) -/ ring
  rw [eval_eq']
  --> ⊢ … = ∑ d ∈ support f, coeff d f * ∏ i, ![x, p, p * q] i ^ d i
  refine sum_bij_ne_zero (fun a _ _ => e3 (a.1, a.2.1 - 2 * a.2.2, 2 * a.2.2)) (fun a _ h => ?_) (fun a _ h b _ k e => ?_) (fun m hm h => ?_) fun a _ h => val (le h)
  --> a : ℕ × ℕ × ℕ;  x✝ : a ∈ range (degx + 1) ×ˢ range (degp + 1) ×ˢ range (degp / 2 + 1)
  --> h : c a.1 a.2.1 a.2.2 * (q ^ 2) ^ a.2.2 * p ^ a.2.1 * x ^ a.1 ≠ 0
  --> ⊢ e3 (a.1, a.2.1 - 2 * a.2.2, 2 * a.2.2) ∈ support f
  · exact mem_support_iff.2 (left_ne_zero_of_mul (val (le h) ▸ h))
  --> a : ℕ × ℕ × ℕ;  x✝¹ : a ∈ range (degx + 1) ×ˢ range (degp + 1) ×ˢ range (degp / 2 + 1)
  --> h : c a.1 a.2.1 a.2.2 * (q ^ 2) ^ a.2.2 * p ^ a.2.1 * x ^ a.1 ≠ 0;  b : ℕ × ℕ × ℕ
  --> x✝ : b ∈ range (degx + 1) ×ˢ range (degp + 1) ×ˢ range (degp / 2 + 1)
  --> k : c b.1 b.2.1 b.2.2 * (q ^ 2) ^ b.2.2 * p ^ b.2.1 * x ^ b.1 ≠ 0
  --> e : e3 (a.1, a.2.1 - 2 * a.2.2, 2 * a.2.2) = e3 (b.1, b.2.1 - 2 * b.2.2, 2 * b.2.2)  ⊢ a = b
  · have e := e3.injective e; have := le h; have := le k; simp only [Prod.ext_iff] at e ⊢; /-> this✝ : 2 * a.2.2 ≤ a.2.1;  this : 2 * b.2.2 ≤ b.2.1;  e : a.1 = b.1 ∧ a.2.1 - 2 * a.2.2 = b.2.1 - 2 * b.2.2 ∧ 2 * a.2.2 = 2 * b.2.2  ⊢ a.1 = b.1 ∧ a.2.1 = b.2.1 ∧ a.2.2 = b.2.2 -/ omega
  --> m : Fin (Nat.succ 0).succ.succ →₀ ℕ;  hm : m ∈ support f
  --> h : coeff m f * ∏ i, ![x, p, p * q] i ^ m i ≠ 0
  --> ⊢ ∃ a, ∃ (_ : a ∈ …) (_ : … ≠ 0), e3 (a.1, a.2.1 - 2 * a.2.2, 2 * a.2.2) = m
  · obtain ⟨⟨i, j, k⟩, rfl⟩ := e3.surjective m
    --> i j k : ℕ;  hm : e3 (i, j, k) ∈ support f
    --> h : coeff (e3 (i, j, k)) f * ∏ i_1, ![x, p, p * q] i_1 ^ (e3 (i, j, k)) i_1 ≠ 0
    --> ⊢ ∃ a, ∃ (_ : …) (_ : …), … = e3 (i, j, k)
    have ne : cf f i j k ≠ 0 := mem_support_iff.1 hm
    have := mt (hd i j k) ne
    --> this : ¬(degx < i ∨ degp < j + k)
    obtain ⟨k, rfl | rfl⟩ := k.even_or_odd'
    --> hm : e3 (i, j, 2 * k) ∈ support f
    --> h : coeff (e3 (i, j, 2 * k)) f * ∏ i_1, ![x, p, p * q] i_1 ^ (e3 (i, j, 2 * k)) i_1 ≠ 0
    --> ne : cf f i j (2 * k) ≠ 0;  this : ¬(degx < i ∨ degp < j + 2 * k)
    --> ⊢ ∃ a, ∃ (_ : …) (_ : …), … = e3 (i, j, 2 * k)
    · exact ⟨(i, j + 2 * k, k), by simp only [mem_product, mem_range]; omega, by rwa [val (Nat.le_add_left _ _), Nat.add_sub_cancel], by simp⟩
    --> hm : e3 (i, j, 2 * k + 1) ∈ support f
    --> h : coeff (e3 (i, j, 2 * k + 1)) f * ∏ i_1, ![x, p, p * q] i_1 ^ (e3 (i, j, 2 * k + 1)) i_1 ≠ 0
    --> ne : cf f i j (2 * k + 1) ≠ 0;  this : ¬(degx < i ∨ degp < j + (2 * k + 1))
    --> ⊢ ∃ a, ∃ (_ : …) (_ : …), … = e3 (i, j, 2 * k + 1)
    · exact (ne (hf ▸ F.even.2 i (by omega) j (by omega) k (by omega))).elim

def at3 (z : ℝ) (x : Cf) : Fin 3 → ℝ := ![z * ss x / (z * ss x + 4), pp x, pp x * qq x]
/-- A component of `a ∇s + b ∇(r₁ - r₂) + c ∇r₁₂`. -/
def comb (d : Dir) (x : Cf) (a b c : ℝ) : ℝ := (a + b) * gg 0 d x + (a - b) * gg 1 d x + c * gg 2 d x
lemma hd_ss (d) : HD d ss fun x => gg 0 d x + gg 1 d x := (jet_rr 0 d).1.add (jet_rr 1 d).1

lemma hd_eval {z : ℝ} (hz : 0 < z) (d) (f : P3) : HD d (fun x => eval (at3 z x) f)
    fun x => comb d x (eval (at3 z x) (ds f) / ss x) (eval (at3 z x) (pderiv 2 f) / ss x) (eval (at3 z x) (pderiv 1 f) / ss x) := by
  induction f using MvPolynomial.induction_on with
  --> c : ℝ
  --> ⊢ HD d (fun x => (eval (at3 z x)) (C c)) fun x => comb d x ((eval (at3 z x)) (ds (C c)) / ss x) ((eval (at3 z x)) ((pderiv 2) (C c)) / ss x) ((eval (at3 z x)) ((pderiv 1) (C c)) / ss x)
  | C c => simpa [ds, comb] using HD.const c
  --> f g : MvPolynomial (Fin 3) ℝ
  --> a : HD d (fun x => (eval (at3 z x)) f) fun x => comb d x ((eval (at3 z x)) (ds f) / ss x) ((eval (at3 z x)) ((pderiv 2) f) / ss x) ((eval (at3 z x)) ((pderiv 1) f) / ss x)
  --> b : HD d (fun x => (eval (at3 z x)) g) fun x => comb d x ((eval (at3 z x)) (ds g) / ss x) ((eval (at3 z x)) ((pderiv 2) g) / ss x) ((eval (at3 z x)) ((pderiv 1) g) / ss x)
  --> ⊢ HD d (fun x => (eval (at3 z x)) (f + g)) fun x => comb d x ((eval (at3 z x)) (ds (f + g)) / ss x) ((eval (at3 z x)) ((pderiv 2) (f + g)) / ss x) ((eval (at3 z x)) ((pderiv 1) (f + g)) / ss x)
  | add f g a b => exact (a.add b).congr (by simp) fun x _ => by simp [ds, comb]; /-> x : Cf;  x✝ : U x  ⊢ (long) -/ ring
  | mul_X f n a =>
    --> f : MvPolynomial (Fin 3) ℝ;  n : Fin 3
    --> a : HD d (fun x => (eval (at3 z x)) f) fun x => comb d x ((eval (at3 z x)) (ds f) / ss x) ((eval (at3 z x)) ((pderiv 2) f) / ss x) ((eval (at3 z x)) ((pderiv 1) f) / ss x)
    --> ⊢ HD d (fun x => (eval (at3 z x)) (f * X n)) fun x => comb d x ((eval (at3 z x)) (ds (f * X n)) / ss x) ((eval (at3 z x)) ((pderiv 2) (f * X n)) / ss x) ((eval (at3 z x)) ((pderiv 1) (f * X n)) / ss x)
    have i := (hd_ss d).comp (F := (·⁻¹)) (F' := fun y => -1 / y ^ 2) fun x hx => (inv_derivs hx.pos.2.2.2).1
    --> i : HD d (fun x => (ss x)⁻¹) fun x => -1 / ss x ^ 2 * (gg 0 d x + gg 1 d x)
    have j := (((HD.const z).mul (hd_ss d)).add (.const 4)).comp (F := (·⁻¹)) (F' := fun y => -1 / y ^ 2)
      fun x hx => (inv_derivs (by have := hx.pos.2.2.2; positivity)).1
    --> j : HD d (fun x => (z * ss x + 4)⁻¹) fun x => -1 / (z * ss x + 4) ^ 2 * (0 * ss x + z * (gg 0 d x + gg 1 d x) + 0)
    obtain rfl | rfl | rfl : n = 0 ∨ n = 1 ∨ n = 2 := by omega
    --> ⊢ HD d (fun x => (eval (at3 z x)) (f * X 0)) fun x => comb d x ((eval (at3 z x)) (ds (f * X 0)) / ss x) ((eval (at3 z x)) ((pderiv 2) (f * X 0)) / ss x) ((eval (at3 z x)) ((pderiv 1) (f * X 0)) / ss x)
    on_goal 1 => refine (a.mul (((HD.const z).mul (hd_ss d)).mul j)).congr ?_ ?_
    on_goal 3 => refine (a.mul ((jet_rr 2 d).1.mul i)).congr ?_ ?_
    on_goal 5 => refine (a.mul (((jet_rr 0 d).1.add ((HD.const (-1)).mul (jet_rr 1 d).1)).mul i)).congr ?_ ?_
    --> ⊢ ∀ (x : Cf), U x → (eval (at3 z x)) f * (z * ss x * (z * ss x + 4)⁻¹) = (eval (at3 z x)) (f * X 0)
    all_goals
      intro x hx; obtain ⟨_, _, _, _⟩ := hx.pos
      have e : at3 z x 0 = z * ss x / (z * ss x + 4) ∧ at3 z x 1 = pp x ∧ at3 z x 2 = pp x * qq x := ⟨rfl, rfl, rfl⟩
      simp only [ds, comb, pderiv_mul, pderiv_X, Pi.single_apply, Fin.reduceEq, if_true, if_false, map_mul, map_add, map_sub, map_one, map_zero, eval_X, e, pp_eq, qq_eq]
      field_simp <;> ring

lemma supersolution {z l : ℝ} (hz : 0 < z) (a : P3) (H : ∀ x, U x → 0 ≤ eval (at3 z x) (slack l (a + ds a) (pderiv 2 a) (pderiv 1 a))) :
    ∃ h, Reg0 h ∧ ∀ x, U x → lap h x + gam h h x ≤ pot z (l * z) x + 2 * z ^ 2 := by
  have d1 (d) : HD d (fun x => ss x * (z * eval (at3 z x) a))
      fun x => comb d x (z * eval (at3 z x) (a + ds a)) (z * eval (at3 z x) (pderiv 2 a)) (z * eval (at3 z x) (pderiv 1 a)) :=
    ((hd_ss d).mul ((HD.const z).mul (hd_eval hz d a))).to (by simp only [comb, map_add]; /-> d : Dir  ⊢ (long) -/ on_U)
  generalize a + ds a = s at *; generalize pderiv 2 a = t at *; generalize pderiv 1 a = u at *
  --> s : P3;  t u : MvPolynomial (Fin 3) ℝ;  H : ∀ (x : Cf), U x → 0 ≤ (eval (at3 z x)) (slack l s t u)
  --> d1 : ∀ (d : Dir), HD d … fun x => comb d x (z * (eval (at3 z x)) s) (z * (eval (at3 z x)) t) (z * (eval (at3 z x)) u)
  generalize (fun x => ss x * (z * eval (at3 z x) a)) = h at *
  --> h : Cf → ℝ;  d1 : ∀ (d : Dir), HD d h …
  have b (f : P3) : Bd fun x => eval (at3 z x) f := by
    have bx : Bd fun x => z * ss x / (z * ss x + 4) := .cont (.div (by fun_prop) (by fun_prop) fun x => by unfold ss; /-> x : Cf  ⊢ z * (‖x 0‖ + ‖x 1‖) + 4 ≠ 0 -/ positivity)
    induction f using MvPolynomial.induction_on with
    --> c : ℝ  ⊢ Bd fun x => (eval (at3 z x)) (C c)
    | C c => simpa using Bd.const c
    --> f g : MvPolynomial (Fin 3) ℝ;  a : Bd fun x => (eval (at3 z x)) f;  b : Bd fun x => (eval (at3 z x)) g
    --> ⊢ Bd fun x => (eval (at3 z x)) (f + g)
    | add f g a b => simpa using a.add b
    --> f : MvPolynomial (Fin 3) ℝ;  n : Fin 3;  a : Bd fun x => (eval (at3 z x)) f
    --> ⊢ Bd fun x => (eval (at3 z x)) (f * X n)
    | mul_X f n a => simp only [map_mul, eval_X]; fin_cases n; /-> ⊢ Bd fun x => (eval (at3 z x)) f * at3 z x ((fun i => i) ⟨0, ⋯⟩) -/ exacts [a.mul bx, a.mul reg_pp.2, a.mul reg_vv.2]
  let T (f : P3) (i d x) := comb d x (eval (at3 z x) (ds f) / ss x) (eval (at3 z x) (pderiv 2 f) / ss x) (eval (at3 z x) (pderiv 1 f) / ss x) * gg i d x
    + eval (at3 z x) f * hh i d x
  have dT (f i d) : HD d (fun x => eval (at3 z x) f * gg i d x) (T f i d) := (hd_eval hz d f).mul (jet_rr i d).2
  have bc (d) (f g k : P3) : Bd fun x => comb d x (eval (at3 z x) f) (eval (at3 z x) g) (eval (at3 z x) k) := by
    simpa [comb] using (((b (f + g)).mul (bd_gg 0 d)).add ((b (f - g)).mul (bd_gg 1 d))).add ((b k).mul (bd_gg 2 d))
  have bT (f i d) : Bd fun x => jac x * T f i d x :=
    ((((bc d (ds f) (pderiv 2 f) (pderiv 1 f)).mul (bd_gg i d)).mul (bd_j2.mul bd_ss)).add (((b f).mul (bd_hh i d)).mul bd_ss)).congr (by simp only [T, comb]; /-> f : P3;  i : Fin 3;  d : Dir  ⊢ (long) -/ on_U)
  have j : Jet h (fun d x => comb d x (z * eval (at3 z x) s) (z * eval (at3 z x) t) (z * eval (at3 z x) u))
      fun d x => z * (T s 0 d x + T s 1 d x + T t 0 d x + -1 * T t 1 d x + T u 2 d x) := fun d =>
    ⟨d1 d, ((HD.const z).mul (((((dT s 0 d).add (dT s 1 d)).add (dT t 0 d)).add ((HD.const (-1)).mul (dT t 1 d))).add (dT u 2 d))).congr
      (fun x _ => by simp only [comb]; ring) fun x _ => by ring⟩
  refine ⟨h, ⟨_, _, j, fun d => ⟨((bd_ss.mul (bc d s t u)).smul z).congr fun x _ => by simp only [comb]; /-> d : Dir;  x : Cf;  x✝ : U x  ⊢ z * (ss x * (((eval (at3 z x)) s + (eval (at3 z x)) t) * gg 0 d x + ((eval (at3 z x)) s - (eval (at3 z x)) t) * gg 1 d x + (eval (at3 z x)) u * gg 2 d x)) = ss x * ((z * (eval (at3 z x)) s + z * (eval (at3 z x)) t) * gg 0 d x + (z * (eval (at3 z x)) s - z * (eval (at3 z x)) t) * gg 1 d x + z * (eval (at3 z x)) u * gg 2 d x) -/ ring,
    ((((((bT s 0 d).add (bT s 1 d)).add (bT t 0 d)).add ((bT t 1 d).smul (-1))).add (bT u 2 d)).smul z).congr fun x _ => by ring⟩⟩, fun x hx => ?_⟩
  --> x : Cf;  hx : U x
  have sT (f : P3) {i} {A B C : ℝ} {L} (c : CJ (rr i) (fun _ => A) (fun _ => B) (fun _ => C) L) (e : ∀ d, gg i d x = A * gg 0 d x + B * gg 1 d x + C * gg 2 d x) :
      ∑ d, T f i d x = Gm x (eval (at3 z x) (ds f) / ss x + eval (at3 z x) (pderiv 2 f) / ss x) (eval (at3 z x) (ds f) / ss x - eval (at3 z x) (pderiv 2 f) / ss x)
        (eval (at3 z x) (pderiv 1 f) / ss x) A B C + eval (at3 z x) f * L x := by
    have := (c.eq hx).1
    --> this : lap (rr i) x = L x / 2
    simp only [lap, fun d => ((jet_rr i).second d).eq hx] at this
    --> this : (∑ x_1, hh i x_1 x) / 2 = L x / 2
    rw [← sum_gg hx, show L x = ∑ d, hh i d x by linarith, mul_sum, ← sum_add_distrib]
    --> ⊢ ∑ d, T f i d x = ∑ x_1, ((… * gg 0 x_1 x + … * gg 1 x_1 x + (eval (at3 z x)) ((pderiv 1) f) / ss x * gg 2 x_1 x) * (A * gg 0 x_1 x + B * gg 1 x_1 x + C * gg 2 x_1 x) + (eval (at3 z x)) f * hh i x_1 x)
    exact sum_congr rfl fun d _ => by rw [← e]; /-> d : Dir;  x✝ : d ∈ univ  ⊢ T f i d x = (… * gg 0 d x + … * gg 1 d x + … * gg 2 d x) * gg i d x + (eval (at3 z x)) f * hh i d x -/ rfl
  have o := om_pos hx
  --> o : 0 < om x
  obtain ⟨_, _, _, _, r⟩ := hx.coords
  --> left✝³ : 0 < ss x;  left✝² : 0 < pp x;  left✝¹ : 0 < 1 + pp x * qq x;  left✝ : 0 < 1 - pp x * qq x
  --> r : rr 0 x = ss x * (1 + pp x * qq x) / 2 ∧ rr 1 x = ss x * (1 - pp x * qq x) / 2 ∧ rr 2 x = ss x * pp x
  have e : at3 z x 0 = z * ss x / (z * ss x + 4) ∧ at3 z x 1 = pp x ∧ at3 z x 2 = pp x * qq x := ⟨rfl, rfl, rfl⟩
  refine sub_nonneg.1 ((mul_nonneg (H x hx) (show 0 ≤ om x * z * ss x * (z * ss x + 4) / 4 by positivity)).trans_eq ?_)
  --> ⊢ (eval (at3 z x)) (slack l s t u) * (om x * z * ss x * (z * ss x + 4) / 4) = pot z (l * z) x + 2 * z ^ 2 - (lap h x + gam h h x)
  simp only [lap, gam, fun d => (j.second d).eq hx, fun d => (j d).1.eq hx, ← mul_sum, sum_add_distrib, comb, sum_gg hx]
  --> ⊢ … = pot z (l * z) x + 2 * z ^ 2 - (z * (∑ x_1, T s 0 x_1 x + ∑ x_1, T s 1 x_1 x + ∑ x_1, T t 0 x_1 x + -1 * ∑ i, T t 1 i x + ∑ x_1, T u 2 x_1 x) / 2 + Gm x (z * (eval (at3 z x)) s + z * (eval (at3 z x)) t) (z * (eval (at3 z x)) s - z * (eval (at3 z x)) t) (z * (eval (at3 z x)) u) (z * (eval (at3 z x)) s + z * (eval (at3 z x)) t) (z * (eval (at3 z x)) s - z * (eval (at3 z x)) t) (z * (eval (at3 z x)) u) / 2)
  rw [sT s cj0 (by simp), sT s cj1 (by simp), sT t cj0 (by simp), sT t cj1 (by simp), sT u cj2 (by simp)]
  simp only [slack, plap, pgrad, mix, cv, map_add, map_sub, map_mul, map_one, smul_eval, eval_X, e, Gm, pot, om, jac_eq, r]
  field_simp; ring

/-- Barta's inequality, for the positive function `exp f`. -/
lemma barta {f W u : Cf → ℝ} (rf : Reg0 f) (b : Bd fun x => jac x * W x) (key : ∀ x, U x → lap f x + gam f f x ≤ W x) (h : Adm u) : 0 ≤ Q W u := by
  refine (((h.Q b).add ((green rf (h.mul h.1)).mul (-1))).ae_nonneg (ae_U.mono fun x hx => ?_)).trans_eq (by simp)
  --> x : Cf;  hx : U x
  --> ⊢ 0 ≤ gam u u x + W x * u x ^ 2 + -1 * (gam f (fun x => u x * u x) x + lap f x * (u x * u x))
  have sq := sum_nonneg (s := .univ) fun d _ => sq_nonneg (D d u x - D d f x * u x)
  --> sq : 0 ≤ ∑ i, (D i u x - D i f x * u x) ^ 2
  have k := mul_le_mul_of_nonneg_right (key x hx) (sq_nonneg (u x))
  --> k : (lap f x + gam f f x) * u x ^ 2 ≤ W x * u x ^ 2
  simp only [gam, fun d => ((h.1.1.jet d).1.mul (h.1.1.jet d).1).eq hx, Fintype.sum_prod_type, Fin.sum_univ_two] at sq k ⊢
  --> sq : 0 ≤ (D (0, 0) u x - D (0, 0) f x * u x) ^ 2 + (D (0, 1) u x - D (0, 1) f x * u x) ^ 2 + ((D (1, 0) u x - D (1, 0) f x * u x) ^ 2 + (D (1, 1) u x - D (1, 1) f x * u x) ^ 2)
  --> k : (lap f x + (D (0, 0) f x * D (0, 0) f x + D (0, 1) f x * D (0, 1) f x + (D (1, 0) f x * D (1, 0) f x + D (1, 1) f x * D (1, 1) f x)) / 2) * u x ^ 2 ≤ W x * u x ^ 2
  --> ⊢ 0 ≤ (D (0, 0) u x * D (0, 0) u x + D (0, 1) u x * D (0, 1) u x + (D (1, 0) u x * D (1, 0) u x + D (1, 1) u x * D (1, 1) u x)) / 2 + W x * u x ^ 2 + -1 * ((D (0, 0) f x * (D (0, 0) u x * u x + u x * D (0, 0) u x) + D (0, 1) f x * (D (0, 1) u x * u x + u x * D (0, 1) u x) + (D (1, 0) f x * (D (1, 0) u x * u x + u x * D (1, 0) u x) + D (1, 1) f x * (D (1, 1) u x * u x + u x * D (1, 1) u x))) / 2 + lap f x * (u x * u x))
  linarith

/-- With the repulsion `critical * z`, the energy is at least that of the neutral atom. -/
theorem Certificate.unbound (F : Certificate) {z : ℝ} (hz : 0 < z) {u} (h : Adm u) : 0 ≤ Q (fun x => pot z (critical * z) x - -2 * z ^ 2) u := by
  obtain ⟨a, ha⟩ : ∃ a : P3, cf a = Ba := by
    refine ⟨∑ n ∈ range (Numerics.degrees 0 + 1) ×ˢ range (Numerics.degrees 1 + 1) ×ˢ range (Numerics.degrees 1 + 1), monomial (e3 n) (Ba n.1 n.2.1 n.2.2), ?_⟩
    --> ⊢ cf (∑ n ∈ range (Numerics.degrees 0 + 1) ×ˢ range (Numerics.degrees 1 + 1) ×ˢ range (Numerics.degrees 1 + 1), (monomial (e3 n)) (Ba n.1 n.2.1 n.2.2)) = Ba
    ext i j k
    --> i j k : ℕ  ⊢ cf … i j k = Ba i j k
    simp only [cf, coeff_sum, coeff_monomial, e3.apply_eq_iff_eq, sum_ite_eq', mem_product, mem_range]
    --> ⊢ (if i < Numerics.degrees 0 + 1 ∧ j < Numerics.degrees 1 + 1 ∧ k < Numerics.degrees 1 + 1 then Ba i j k else 0) = Ba i j k
    exact ite_eq_left_iff.2 fun _ => (if_neg (by omega)).symm
  have d : Deg (Numerics.degrees 0) (Numerics.degrees 1) a := fun i j k _ => by rw [ha]; /-> i j k : ℕ;  x✝ : Numerics.degrees 0 < i ∨ Numerics.degrees 1 < j + k  ⊢ Ba i j k = 0 -/ exact if_neg (by omega)
  obtain ⟨f, rf, key⟩ := supersolution (l := critical) hz a fun x hx => by
    --> x : Cf;  hx : U x  ⊢ 0 ≤ (eval (at3 z x)) (slack critical (a + ds a) ((pderiv 2) a) ((pderiv 1) a))
    obtain ⟨s0, p0, -⟩ := hx.coords
    --> s0 : 0 < ss x;  p0 : 0 < pp x
    refine F.nonneg (slack_deg _ (d.add (((d.d.x.sub d.d.x.x).sub d.d.p).sub d.d.v)).mono d.d.mono d.d.mono) (slack_cf ?_ ?_ ?_) (by positivity)
      (div_le_one_of_le₀ (by linarith) (by positivity)) p0.le ((div_le_one s0).2 (rr_le 2 x)) ?_
    --> ⊢ cf (a + (X 0 * (pderiv 0) a - X 0 * (X 0 * (pderiv 0) a) - X 1 * (pderiv 1) a - X 2 * (pderiv 2) a)) = Bs
    iterate 3 ext i j k; simp only [ds, cf_add, cf_sub, cf_X, cf_d, ha, Bs, Bt, Bu]
    --> ⊢ qq x ^ 2 ≤ 1
    rw [sq_le_one_iff_abs_le_one, qq, abs_div, abs_norm, norm_sub_rev]
    --> ⊢ |‖x 0‖ - ‖x 1‖| / ‖x 0 - x 1‖ ≤ 1
    exact div_le_one_of_le₀ (abs_norm_sub_norm_le _ _) (norm_nonneg _)
  --> f : Cf → ℝ;  rf : Reg0 f
  --> key : ∀ (x : Cf), U x → lap f x + gam f f x ≤ pot z (critical * z) x + 2 * z ^ 2
  exact barta rf (bd_pot0 ..) (fun x hx => by linarith [key x hx]) h

/-- The Hamiltonian is a mixture of one without repulsion, one that doesn't bind, and a little kinetic energy for Hardy's inequality. -/
theorem Certificate.gap (F : Certificate) {z l E κ θ : ℝ} (hz : 0 < z) (k0 : 0 < κ) (k1 : κ < 1) (t0 : 0 ≤ θ) (t1 : θ ≤ 1)
    (hl : (1 - θ) * critical * z ≤ l) (hE : E ≤ -(2 + 2 / 9 * θ) * z ^ 2 / κ) : Gap z l E ((1 - κ) / 8) := by
  obtain ⟨y, hy, rfl⟩ : ∃ y, 0 < y ∧ z = κ * y := ⟨z / κ, by positivity, by field_simp⟩
  --> ⊢ Gap (κ * y) l E ((1 - κ) / 8)
  have hE : E ≤ -(2 + 2 / 9 * θ) * κ * y ^ 2 := hE.trans_eq (by field_simp)
  refine ⟨fun x => √(16 / 9 * κ * θ * y ^ 2) * (gs y (x 0) * gs y (x 1)), by fun_prop, fun ψ h => ?_⟩
  --> ψ : Cf → ℝ;  h : Test ψ
  --> ⊢ 0 ≤ Q (fun x => pot (κ * y) l x - E - (1 - κ) / 8 * om x) ψ + (∫ (x : Cf), (fun x => √(16 / 9 * κ * θ * y ^ 2) * (gs y (x 0) * gs y (x 1))) x * ψ x) ^ 2
  have t := mul_nonneg (mul_nonneg k0.le t0) (two_body hy h (single_int h y))
  --> t : 0 ≤ κ * θ * (((∫ (x : Cf), single y ψ 0 x) + ∫ (x : Cf), single y ψ 1 x) + 16 / 9 * y ^ 2 * ((∫ (x : Cf), ψ x ^ 2) + (∫ (x : Cf), gs y (x 0) * gs y (x 1) * ψ x) ^ 2))
  have H := mul_nonneg (sub_pos.2 k1).le (hardy h.adm)
  --> H : 0 ≤ (1 - κ) * Q (fun x => -1 / 8 * om x) ψ
  have B := mul_nonneg (mul_nonneg k0.le (sub_nonneg.2 t1)) (F.unbound hy h.adm)
  --> B : 0 ≤ κ * (1 - θ) * Q (fun x => pot y (critical * y) x - -2 * y ^ 2) ψ
  have n : MeasureTheory.Integrable fun x => ψ x ^ 2 := by simpa using h.adm.int2 (bd_jac.mul (.const 1))
  have := ((((h.adm.Q (bd_pot (κ * y) l E ((1 - κ) / 8))).add ((h.adm.Q (W := fun x => -1 / 8 * om x) ((bd_om.smul (-1 / 8)).congr (by on_U))).mul (κ - 1))).add
    ((h.adm.Q (bd_pot0 y (critical * y) (-2 * y ^ 2))).mul (-κ * (1 - θ)))).add
    ((((hasInt (single_int h y 0)).add (hasInt (single_int h y 1))).add ((hasInt n).mul (16 / 9 * y ^ 2))).mul (-κ * θ))).nonneg fun x => by
      --> x : Cf
      --> ⊢ 0 ≤ gam ψ ψ x + (pot (κ * y) l x - E - (1 - κ) / 8 * om x) * ψ x ^ 2 + (κ - 1) * (gam ψ ψ x + -1 / 8 * om x * ψ x ^ 2) + -κ * (1 - θ) * (gam ψ ψ x + (pot y (critical * y) x - -2 * y ^ 2) * ψ x ^ 2) + -κ * θ * (single y ψ 0 x + single y ψ 1 x + 16 / 9 * y ^ 2 * ψ x ^ 2)
      have : 0 ≤ ((l - (1 - θ) * critical * (κ * y)) / ‖x 1 - x 0‖ + (-(2 + 2 / 9 * θ) * κ * y ^ 2 - E)) * ψ x ^ 2 :=
        mul_nonneg (add_nonneg (div_nonneg (by linarith) (norm_nonneg _)) (by linarith)) (sq_nonneg _)
      refine this.trans_eq ?_
      --> ⊢ ((l - (1 - θ) * critical * (κ * y)) / ‖x 1 - x 0‖ + (-(2 + 2 / 9 * θ) * κ * y ^ 2 - E)) * ψ x ^ 2 = …
      simp [gam_smooth h, kinetic, single, pot, rr, Lm, un]; ring
  --> this : 0 ≤ Q (fun x => pot (κ * y) l x - E - (1 - κ) / 8 * om x) ψ + (κ - 1) * Q (fun x => -1 / 8 * om x) ψ + -κ * (1 - θ) * Q (fun x => pot y (critical * y) x - -2 * y ^ 2) ψ + -κ * θ * (((∫ (x : Cf), single y ψ 0 x) + ∫ (x : Cf), single y ψ 1 x) + 16 / 9 * y ^ 2 * ∫ (x : Cf), ψ x ^ 2)
  simp only [mul_assoc (√_), MeasureTheory.integral_const_mul, mul_pow]
  --> ⊢ 0 ≤ … + √(16 / 9 * κ * θ * y ^ 2) ^ 2 * (∫ (a : Cf), gs y (a 0) * gs y (a 1) * ψ a) ^ 2
  rw [Real.sq_sqrt (by positivity)]; /-> ⊢ 0 ≤ … + 16 / 9 * κ * θ * y ^ 2 * … -/ linarith

end DM
end

/-! ## The angular functions -/
noncomputable section
namespace DM
open Polynomial Finset Real

def heun (k : ℕ) (g : ℝ[X]) : ℝ[X] := X * (1 - X ^ 2) * derivative (derivative g)
  + (C (4 * k + 1 : ℝ) - C (4 * k + 2 : ℝ) * X ^ 2) * derivative g - C (2 * k * (2 * k + 1) : ℝ) * X * g
lemma heun_add (k f g) : heun k (f + g) = heun k f + heun k g := by simp only [heun, derivative_add]; ring
lemma heun_mono (k l : ℕ) (y : ℝ) : heun k (monomial l y) = (y * (l * (l + 4 * k))) • X ^ (l - 1) - (y * ((l + 2 * k) * (l + 2 * k + 1))) • X ^ (l + 1) := by
  refine Polynomial.funext fun x => ?_
  --> x : ℝ  ⊢ eval x (heun k ((monomial l) y)) = eval x (… - …)
  rcases l with _ | _ | l <;> simp [heun] <;> ring

def heunM (k j o : ℕ) : ℝ := if o = 0 then -((j + 2 * k) * (j + 2 * k - 1) * wA.jacobi (4 * k) j 0) else if o = 1 then
  (j + 2 * k) * ((j + 2 * k + 1) * wA.sub (j + 1) (4 * k) - (j + 2 * k - 1) * wA.sub j (4 * k)) else -((j + 2 * k) * (j + 2 * k + 1))

lemma bap_three (A : ℕ → ℕ → ℝ) (e : ℕ → ℝ[X]) (h : A 0 0 = 0) (j) : bap 3 1 A e j = A j 0 • e (j - 1) + A j 1 • e j + A j 2 • e (j + 1) := by
  rcases j with _ | j <;> simp [bap, sum_range_succ, h]

/-- Heun's operator is symmetric and raises the degree by one, so it is tridiagonal. -/
lemma heun_P (k j) : heun k (wA.P j (4 * k)) = bap 3 1 (heunM k) (wA.P · (4 * k)) j := by
  have co (g : ℝ[X]) (i : ℕ) : (heun k g).coeff i = (i + 1) * (i + 1 + 4 * k) * g.coeff (i + 1) - (i + 2 * k) * (i + 2 * k - 1) * (X * g).coeff i := by
    induction g using Polynomial.induction_on' with
    --> f : ℝ[X]
    --> hf : (heun k f).coeff i = (↑i + 1) * (↑i + 1 + 4 * ↑k) * f.coeff (i + 1) - (↑i + 2 * ↑k) * (↑i + 2 * ↑k - 1) * (X * f).coeff i
    --> hg : (heun k g).coeff i = (↑i + 1) * (↑i + 1 + 4 * ↑k) * g.coeff (i + 1) - (↑i + 2 * ↑k) * (↑i + 2 * ↑k - 1) * (X * g).coeff i
    --> ⊢ (heun k (f + g)).coeff i = (↑i + 1) * (↑i + 1 + 4 * ↑k) * (f + g).coeff (i + 1) - (↑i + 2 * ↑k) * (↑i + 2 * ↑k - 1) * (X * (f + g)).coeff i
    | add f g hf hg => simp only [heun_add, mul_add X, coeff_add]; /-> ⊢ (heun k f).coeff i + (heun k g).coeff i = (↑i + 1) * (↑i + 1 + 4 * ↑k) * (f.coeff (i + 1) + g.coeff (i + 1)) - (↑i + 2 * ↑k) * (↑i + 2 * ↑k - 1) * ((X * f).coeff i + (X * g).coeff i) -/ linarith
    | monomial l y =>
      --> l : ℕ;  y : ℝ
      --> ⊢ (heun k ((monomial l) y)).coeff i = (↑i + 1) * (↑i + 1 + 4 * ↑k) * ((monomial l) y).coeff (i + 1) - (↑i + 2 * ↑k) * (↑i + 2 * ↑k - 1) * (X * (monomial l) y).coeff i
      simp only [heun_mono, X_mul_monomial, coeff_sub, coeff_smul, coeff_X_pow, coeff_monomial]; congr 1
      --> ⊢ ((y * (↑l * (↑l + 4 * ↑k))) • if i = l - 1 then 1 else 0) = (↑i + 1) * (↑i + 1 + 4 * ↑k) * if l = i + 1 then y else 0
      · rcases l with _ | l; /-> ⊢ ((y * (↑0 * (↑0 + 4 * ↑k))) • if i = 0 - 1 then 1 else 0) = (↑i + 1) * (↑i + 1 + 4 * ↑k) * if 0 = i + 1 then y else 0 -/ simp
        --> ⊢ ((y * (↑(l + 1) * (↑(l + 1) + 4 * ↑k))) • if i = l + 1 - 1 then 1 else 0) = (↑i + 1) * (↑i + 1 + 4 * ↑k) * if l + 1 = i + 1 then y else 0
        by_cases h : l = i <;> simp [h, eq_comm (a := i)]; /-> h : l = i  ⊢ y * ((↑i + 1) * (↑i + 1 + 4 * ↑k)) = (↑i + 1) * (↑i + 1 + 4 * ↑k) * y -/ ring
      --> ⊢ ((y * ((↑l + 2 * ↑k) * (↑l + 2 * ↑k + 1))) • if i = l + 1 then 1 else 0) = (↑i + 2 * ↑k) * (↑i + 2 * ↑k - 1) * if l + 1 = i then y else 0
      · by_cases h : i = l + 1 <;> simp [h, eq_comm (b := i)]; /-> h : i = l + 1  ⊢ y * ((↑l + 2 * ↑k) * (↑l + 2 * ↑k + 1)) = (↑l + 1 + 2 * ↑k) * (↑l + 1 + 2 * ↑k - 1) * y -/ ring
  have mo (g : ℝ[X]) (i : ℕ) : wA.mo (4 * k + i) (heun k g) =
      i * (i + 4 * k) * wA.mo (4 * k + (i - 1)) g - (i + 2 * k) * (i + 2 * k + 1) * wA.mo (4 * k + (i + 1)) g := by
    induction g using Polynomial.induction_on' with
    --> f : ℝ[X]
    --> hf : (wA.mo (4 * k + i)) (heun k f) = ↑i * (↑i + 4 * ↑k) * (wA.mo (4 * k + (i - 1))) f - (↑i + 2 * ↑k) * (↑i + 2 * ↑k + 1) * (wA.mo (4 * k + (i + 1))) f
    --> hg : (wA.mo (4 * k + i)) (heun k g) = ↑i * (↑i + 4 * ↑k) * (wA.mo (4 * k + (i - 1))) g - (↑i + 2 * ↑k) * (↑i + 2 * ↑k + 1) * (wA.mo (4 * k + (i + 1))) g
    --> ⊢ (wA.mo (4 * k + i)) (heun k (f + g)) = ↑i * (↑i + 4 * ↑k) * (wA.mo (4 * k + (i - 1))) (f + g) - (↑i + 2 * ↑k) * (↑i + 2 * ↑k + 1) * (wA.mo (4 * k + (i + 1))) (f + g)
    | add f g hf hg => simp only [heun_add, map_add]; /-> ⊢ (wA.mo (4 * k + i)) (heun k f) + (wA.mo (4 * k + i)) (heun k g) = ↑i * (↑i + 4 * ↑k) * ((wA.mo (4 * k + (i - 1))) f + (wA.mo (4 * k + (i - 1))) g) - (↑i + 2 * ↑k) * (↑i + 2 * ↑k + 1) * ((wA.mo (4 * k + (i + 1))) f + (wA.mo (4 * k + (i + 1))) g) -/ linarith
    | monomial l y =>
      --> l : ℕ;  y : ℝ
      --> ⊢ (wA.mo (4 * k + i)) (heun k ((monomial l) y)) = ↑i * (↑i + 4 * ↑k) * (wA.mo (4 * k + (i - 1))) ((monomial l) y) - (↑i + 2 * ↑k) * (↑i + 2 * ↑k + 1) * (wA.mo (4 * k + (i + 1))) ((monomial l) y)
      rw [heun_mono, ← smul_X_eq_monomial]; simp only [map_sub, map_smul]; simp only [Weight.mo_eq, ← pow_add, smul_eq_mul]
      --> ⊢ y * (↑l * (↑l + 4 * ↑k)) * wA.L (X ^ (4 * k + i + (l - 1))) - y * ((↑l + 2 * ↑k) * (↑l + 2 * ↑k + 1)) * wA.L (X ^ (4 * k + i + (l + 1))) = ↑i * (↑i + 4 * ↑k) * (y * wA.L (X ^ (4 * k + (i - 1) + l))) - (↑i + 2 * ↑k) * (↑i + 2 * ↑k + 1) * (y * wA.L (X ^ (4 * k + (i + 1) + l)))
      by_cases z : i = 0 ∧ l = 0
      --> z : i = 0 ∧ l = 0
      · simp [z]; /-> ⊢ y * (2 * ↑k * (2 * ↑k + 1)) * wA.L (X ^ (4 * k + 1)) = 2 * ↑k * (2 * ↑k + 1) * (y * wA.L (X ^ (4 * k + 1))) -/ ring
      --> z : ¬(i = 0 ∧ l = 0)
      obtain ⟨n, hn⟩ : ∃ n, 4 * k + i + l = n + 1 := ⟨4 * k + i + l - 1, by omega⟩
      have a : l * wA.L (X ^ (4 * k + i + (l - 1))) = l * wA.L (X ^ n) := by
        by_cases h : l = 0; simp [h]; congr 3; /-> h : ¬l = 0  ⊢ 4 * k + i + (l - 1) = n -/ omega
      have b : i * wA.L (X ^ (4 * k + (i - 1) + l)) = i * wA.L (X ^ n) := by
        by_cases h : i = 0; simp [h]; congr 3; /-> h : ¬i = 0  ⊢ 4 * k + (i - 1) + l = n -/ omega
      have c : (n + 2) * wA.L (X ^ (n + 2)) = (n + 1) * wA.L (X ^ n) := by rw [wA_rec]; /-> ⊢ (↑n + 2) * ((↑n + 1) / (↑n + 2) * wA.L (X ^ n)) = (↑n + 1) * wA.L (X ^ n) -/ field_simp
      have d : (n : ℝ) = 4 * k + i + l - 1 := by rify at hn; /-> hn : 4 * ↑k + ↑i + ↑l = ↑n + 1 -/ linarith
      rw [d] at c
      --> c : (4 * ↑k + ↑i + ↑l - 1 + 2) * wA.L (X ^ (n + 2)) = (4 * ↑k + ↑i + ↑l - 1 + 1) * wA.L (X ^ n)
      rw [show 4 * k + i + (l + 1) = n + 2 by omega, show 4 * k + (i + 1) + l = n + 2 by omega]
      --> ⊢ … - … * wA.L (X ^ (n + 2)) = … - (↑i + 2 * ↑k) * (↑i + 2 * ↑k + 1) * (y * wA.L (X ^ (n + 2)))
      linear_combination y * (l + 4 * k) * a - y * (i + 4 * k) * b + y * (i - l) * c
  have j0 : wA.jacobi (4 * k) 0 0 = 0 := by simp [Weight.jacobi, Weight.e]
  have expand (j) := bap_three (heunM k) (wA.P · (4 * k)) (by simp only [heunM, j0, if_true, mul_zero, neg_zero]) j
  --> expand : ∀ (j : ℕ), bap 3 1 (heunM k) (fun x => wA.P x (4 * k)) j = heunM k j 0 • wA.P (j - 1) (4 * k) + heunM k j 1 • wA.P j (4 * k) + heunM k j 2 • wA.P (j + 1) (4 * k)
  simp only [heunM, if_true, one_ne_zero, if_false, OfNat.ofNat_ne_zero, OfNat.ofNat_ne_one] at expand
  --> expand : ∀ (j : ℕ), … = -((↑j + 2 * ↑k) * (↑j + 2 * ↑k - 1) * wA.jacobi (4 * k) j 0) • wA.P (j - 1) (4 * k) + ((↑j + 2 * ↑k) * ((↑j + 2 * ↑k + 1) * wA.sub (j + 1) (4 * k) - (↑j + 2 * ↑k - 1) * wA.sub j (4 * k))) • wA.P j (4 * k) + -((↑j + 2 * ↑k) * (↑j + 2 * ↑k + 1)) • wA.P (j + 1) (4 * k)
  refine wA.unique j (4 * k) (fun i hi => ?_) fun i hi => ?_
  --> i : ℕ;  hi : j ≤ i
  --> ⊢ (heun k (wA.P j (4 * k))).coeff i = (bap 3 1 (heunM k) (fun x => wA.P x (4 * k)) j).coeff i
  · rw [co]; clear co mo
    --> ⊢ (↑i + 1) * (↑i + 1 + 4 * ↑k) * (wA.P j (4 * k)).coeff (i + 1) - (↑i + 2 * ↑k) * (↑i + 2 * ↑k - 1) * (X * wA.P j (4 * k)).coeff i = …
    obtain rfl | rfl | ⟨i, rfl, h⟩ : j = i ∨ j + 1 = i ∨ ∃ l, i = l + 1 ∧ j < l := by
      by_cases h : j + 1 < i; exact .inr (.inr ⟨i - 1, by omega⟩); rw [← or_assoc]; left; /-> h : ¬j + 1 < i  ⊢ j = i ∨ j + 1 = i -/ omega
    --> ⊢ (↑j + 1) * (↑j + 1 + 4 * ↑k) * (wA.P j (4 * k)).coeff (j + 1) - (↑j + 2 * ↑k) * (↑j + 2 * ↑k - 1) * (X * wA.P j (4 * k)).coeff j = … j
    all_goals
      rcases j with _ | j <;> simp only [expand, Weight.sub, coeff_add, coeff_smul, coeff_X_mul, coeff_X_mul_zero, Nat.add_sub_cancel, j0] <;>
        simp (disch := omega) only [Weight.top, Weight.high, smul_eq_mul] <;> push_cast <;> ring
  --> i : ℕ;  hi : i < j
  --> ⊢ (wA.mo (4 * k + i)) (heun k (wA.P j (4 * k))) = (wA.mo (4 * k + i)) (bap 3 1 (heunM k) (fun x => wA.P x (4 * k)) j)
  · rcases j with _ | j; /-> hi : i < 0  ⊢ (wA.mo (4 * k + i)) (heun k (wA.P 0 (4 * k))) = (wA.mo (4 * k + i)) (bap 3 1 (heunM k) (fun x => wA.P x (4 * k)) 0) -/ omega
    --> hi : i < j + 1
    --> ⊢ (wA.mo (4 * k + i)) (heun k (wA.P (j + 1) (4 * k))) = (wA.mo (4 * k + i)) (bap 3 1 (heunM k) (fun x => wA.P x (4 * k)) (j + 1))
    rw [mo]; clear co mo
    --> ⊢ ↑i * (↑i + 4 * ↑k) * (wA.mo (4 * k + (i - 1))) (wA.P (j + 1) (4 * k)) - (↑i + 2 * ↑k) * (↑i + 2 * ↑k + 1) * (wA.mo (4 * k + (i + 1))) (wA.P (j + 1) (4 * k)) = …
    obtain hi | rfl := Nat.lt_succ_iff_lt_or_eq.1 hi <;> simp only [expand, map_add, map_smul, Nat.add_sub_cancel] <;>
      simp (disch := omega) only [Weight.orth, Weight.mo_h, Weight.h_succ, smul_eq_mul] <;> push_cast <;> ring

def Tk (k : ℕ) : ℝ[X] := Chebyshev.T ℝ (2 * k)
def gm (k dk : ℕ) : ℝ := if dk = 1 ∨ k = 0 then 1 / 2 else 1 / 4
lemma Tk_rec (k) : X ^ 2 * Tk k = bap 3 1 gm Tk k := by
  refine Polynomial.funext fun x => ?_
  --> x : ℝ  ⊢ eval x (X ^ 2 * Tk k) = eval x (bap 3 1 gm Tk k)
  rcases k with _ | k
  --> ⊢ eval x (X ^ 2 * Tk 0) = eval x (bap 3 1 gm Tk 0)
  · simp [bap, sum_range_succ, gm, Tk, Chebyshev.T_two]; /-> ⊢ x ^ 2 = 2⁻¹ + 2⁻¹ * (2 * x ^ 2 - 1) -/ ring
  --> ⊢ eval x (X ^ 2 * Tk (k + 1)) = eval x (bap 3 1 gm Tk (k + 1))
  · have := congrArg (eval x) (Chebyshev.T_mul_T ℝ (2 * (k + 1)) 2)
    --> this : eval x (2 * Chebyshev.T ℝ (2 * (↑k + 1)) * Chebyshev.T ℝ 2) = eval x (Chebyshev.T ℝ (2 * (↑k + 1) + 2) + Chebyshev.T ℝ (2 * (↑k + 1) - 2))
    rw [show (2 * (k + 1) + 2 : ℤ) = 2 * (k + 1 + 1) by ring, show (2 * (k + 1) - 2 : ℤ) = 2 * k by ring] at this
    --> this : … = eval x (Chebyshev.T ℝ (2 * (↑k + 1 + 1)) + Chebyshev.T ℝ (2 * ↑k))
    simp [Chebyshev.T_two] at this
    --> this : 2 * eval x (Chebyshev.T ℝ (2 * (↑k + 1))) * (2 * x ^ 2 - 1) = eval x (Chebyshev.T ℝ (2 * (↑k + 1 + 1))) + eval x (Chebyshev.T ℝ (2 * ↑k))
    simp [bap, sum_range_succ, gm, Tk]; ring_nf at this ⊢; /-> this : -(eval x (Chebyshev.T ℝ (2 + ↑k * 2)) * 2) + eval x (Chebyshev.T ℝ (2 + ↑k * 2)) * x ^ 2 * 4 = eval x (Chebyshev.T ℝ (4 + ↑k * 2)) + eval x (Chebyshev.T ℝ (↑k * 2))  ⊢ eval x (Chebyshev.T ℝ (2 + ↑k * 2)) * x ^ 2 = eval x (Chebyshev.T ℝ (2 + ↑k * 2)) * (1 / 2) + eval x (Chebyshev.T ℝ (4 + ↑k * 2)) * (1 / 4) + eval x (Chebyshev.T ℝ (↑k * 2)) * (1 / 4) -/ linarith

lemma Tk_gram (k l : ℕ) : ∫ t in -π..π, (Tk k).eval (cos t) * (Tk l).eval (cos t) = if k = l then 2 * π / (if k = 0 then 1 else 2) else 0 := by
  have a (n : ℤ) : ∫ t in -π..π, cos (n * t) = if n = 0 then 2 * π else 0 := by
    split_ifs with h
    --> h : n = 0  ⊢ ∫ (t : ℝ) in -π..π, cos (↑n * t) = 2 * π
    · simp [h, two_mul]
    --> h : ¬n = 0  ⊢ ∫ (t : ℝ) in -π..π, cos (↑n * t) = 0
    · simp [intervalIntegral.integral_comp_mul_left cos (show (n : ℝ) ≠ 0 by simpa)]
  have b (t) : (Tk k).eval (cos t) * (Tk l).eval (cos t) = (cos ((2 * k + 2 * l : ℤ) * t) + cos ((2 * k - 2 * l : ℤ) * t)) / 2 := by
    simp only [Tk, Chebyshev.T_real_cos]; push_cast; rw [add_mul, sub_mul, cos_add, cos_sub]; /-> ⊢ cos (2 * ↑k * t) * cos (2 * ↑l * t) = (cos (2 * ↑k * t) * cos (2 * ↑l * t) - sin (2 * ↑k * t) * sin (2 * ↑l * t) + (cos (2 * ↑k * t) * cos (2 * ↑l * t) + sin (2 * ↑k * t) * sin (2 * ↑l * t))) / 2 -/ ring
  simp only [b]
  --> ⊢ ∫ (t : ℝ) in -π..π, (cos (↑(2 * ↑k + 2 * ↑l) * t) + cos (↑(2 * ↑k - 2 * ↑l) * t)) / 2 = …
  rw [intervalIntegral.integral_div, intervalIntegral.integral_add (Continuous.intervalIntegrable (by fun_prop) _ _) (Continuous.intervalIntegrable (by fun_prop) _ _), a, a]
  --> ⊢ ((if 2 * ↑k + 2 * ↑l = 0 then 2 * π else 0) + if 2 * ↑k - 2 * ↑l = 0 then 2 * π else 0) / 2 = …
  split_ifs <;> first | omega | ring

/-- The value at `(p, q)` of `T_2k(q) p^2k g(p)`. -/
def Ev (p q : ℝ) (k : ℕ) : ℝ[X] →ₗ[ℝ] ℝ := (p ^ (2 * k) * (Tk k).eval q) • leval p
lemma Ev_eq (p q k g) : Ev p q k g = (X ^ (2 * k) * g).eval p * (Tk k).eval q := by simp [Ev]; /-> ⊢ p ^ (2 * k) * eval q (Tk k) * eval p g = p ^ (2 * k) * eval p g * eval q (Tk k) -/ ring

lemma Kb_heun {p : ℝ} (hp : p ≠ 0) (q k g) : Kb p q (X ^ (2 * k) * g) (Tk k) = Ev p q k (heun k g) := by
  have t : (1 - q ^ 2) * (Tk k).derivative.derivative.eval q - q * (Tk k).derivative.eval q = -(2 * k) ^ 2 * (Tk k).eval q := by
    have := congrArg (eval q) (Chebyshev.one_sub_X_sq_mul_derivative_derivative_T_eq_poly_in_T (R := ℝ) (2 * k))
    --> this : eval q ((1 - X ^ 2) * (⇑derivative)^[2] (Chebyshev.T ℝ (2 * ↑k))) = eval q (X * derivative (Chebyshev.T ℝ (2 * ↑k)) - ↑(2 * ↑k) ^ 2 * Chebyshev.T ℝ (2 * ↑k))
    rw [← Tk] at this; simp at this; /-> this : (1 - q ^ 2) * eval q (derivative (derivative (Tk k))) = q * eval q (derivative (Tk k)) - (2 * ↑k) ^ 2 * eval q (Tk k) -/ linarith
  rw [Kb, t, Ev_eq]
  --> ⊢ ((1 - 2 * p ^ 2) * eval p (derivative (X ^ (2 * k) * g)) + p * (1 - p ^ 2) * eval p (derivative (derivative (X ^ (2 * k) * g)))) * eval q (Tk k) + eval p (X ^ (2 * k) * g) / p * (-(2 * ↑k) ^ 2 * eval q (Tk k)) = eval p (X ^ (2 * k) * heun k g) * eval q (Tk k)
  rcases k with _ | k
  --> t : (1 - q ^ 2) * eval q (derivative (derivative (Tk 0))) - q * eval q (derivative (Tk 0)) = -(2 * ↑0) ^ 2 * eval q (Tk 0)
  --> ⊢ ((1 - 2 * p ^ 2) * eval p (derivative (X ^ (2 * 0) * g)) + p * (1 - p ^ 2) * eval p (derivative (derivative (X ^ (2 * 0) * g)))) * eval q (Tk 0) + eval p (X ^ (2 * 0) * g) / p * (-(2 * ↑0) ^ 2 * eval q (Tk 0)) = eval p (X ^ (2 * 0) * heun 0 g) * eval q (Tk 0)
  · simp [heun]; left; /-> ⊢ (1 - 2 * p ^ 2) * eval p (derivative g) + p * (1 - p ^ 2) * eval p (derivative (derivative g)) = p * (1 - p ^ 2) * eval p (derivative (derivative g)) + (1 - 2 * p ^ 2) * eval p (derivative g) -/ ring
  --> t : (1 - q ^ 2) * eval q (derivative (derivative (Tk (k + 1)))) - q * eval q (derivative (Tk (k + 1))) = -(2 * ↑(k + 1)) ^ 2 * eval q (Tk (k + 1))
  --> ⊢ ((1 - 2 * p ^ 2) * eval p (derivative (X ^ (2 * (k + 1)) * g)) + p * (1 - p ^ 2) * eval p (derivative (derivative (X ^ (2 * (k + 1)) * g)))) * eval q (Tk (k + 1)) + eval p (X ^ (2 * (k + 1)) * g) / p * (-(2 * ↑(k + 1)) ^ 2 * eval q (Tk (k + 1))) = eval p (X ^ (2 * (k + 1)) * heun (k + 1) g) * eval q (Tk (k + 1))
  · simp [heun, mul_add 2 k]; field_simp; ring

lemma reg_Ev (k g) : Reg fun x => Ev (pp x) (qq x) k g := by
  have : Reg fun x => pp x ^ (2 * k) * (Tk k).eval (qq x) := by
    have p2 := reg_pp.mul reg_pp; have v2 := reg_vv.mul reg_vv
    --> p2 : Reg fun x => pp x * pp x;  v2 : Reg fun x => pp x * qq x * (pp x * qq x)
    induction k using Nat.twoStepInduction with
    --> ⊢ Reg fun x => pp x ^ (2 * 0) * eval (qq x) (Tk 0)
    | zero => simpa [Tk] using Reg.const 1
    --> ⊢ Reg fun x => pp x ^ (2 * 1) * eval (qq x) (Tk 1)
    | one => exact ((v2.smul 2).add (p2.smul (-1))).congr fun x _ => by simp [Tk, Chebyshev.T_two]; /-> x : Cf;  x✝ : U x  ⊢ 2 * (pp x * qq x * (pp x * qq x)) + -(pp x * pp x) = pp x ^ 2 * (2 * qq x ^ 2 - 1) -/ ring
    | more k a b =>
      --> a : Reg fun x => pp x ^ (2 * k) * eval (qq x) (Tk k)
      --> b : Reg fun x => pp x ^ (2 * (k + 1)) * eval (qq x) (Tk (k + 1))
      --> ⊢ Reg fun x => pp x ^ (2 * (k + 2)) * eval (qq x) (Tk (k + 2))
      refine ((((v2.smul 4).add (p2.smul (-2))).mul b).add (((p2.mul p2).mul a).smul (-1))).congr fun x _ => ?_
      --> x : Cf;  x✝ : U x
      --> ⊢ (4 * (pp x * qq x * (pp x * qq x)) + -2 * (pp x * pp x)) * (pp x ^ (2 * (k + 1)) * eval (qq x) (Tk (k + 1))) + -1 * (pp x * pp x * (pp x * pp x) * (pp x ^ (2 * k) * eval (qq x) (Tk k))) = …
      have := congrArg (eval (qq x)) (Tk_rec (k + 1))
      --> this : eval (qq x) (X ^ 2 * Tk (k + 1)) = eval (qq x) (bap 3 1 gm Tk (k + 1))
      simp [bap, sum_range_succ, gm] at this
      --> this : qq x ^ 2 * eval (qq x) (Tk (k + 1)) = 4⁻¹ * eval (qq x) (Tk k) + 2⁻¹ * eval (qq x) (Tk (k + 1)) + 4⁻¹ * eval (qq x) (Tk (k + 2))
      linear_combination 4 * pp x ^ (2 * (k + 2)) * this
  exact this.mul (reg_pp.poly g)

end DM
end

/-! ## The matrices of numerics.py represent the Hamiltonian -/
noncomputable section
namespace DM
open MeasureTheory Polynomial Finset Real
open Numerics (m smax wallis qd qa ea Pm Km ha na Vstep Vchain Vm VK VP KV across within Araw Am qr er Xm Tm hr nr ns Rstep R1 R2 Sm half Dm Rraw Rm
  charge repulsion energy)

lemma wallis_eq (n) : wallis n = wA.L (X ^ n) := by
  induction n using Nat.twoStepInduction with
  --> ⊢ wallis 0 = wA.L (X ^ 0)
  | zero => rw [wallis]; /-> ⊢ (if 0 = 0 then π / 2 else if 0 = 1 then 1 else (↑0 - 1) / ↑0 * wallis (0 - 2)) = wA.L (X ^ 0) -/ simp [wA_eq]
  --> ⊢ wallis 1 = wA.L (X ^ 1)
  | one => rw [wallis]; /-> ⊢ (if 1 = 0 then π / 2 else if 1 = 1 then 1 else (↑1 - 1) / ↑1 * wallis (1 - 2)) = wA.L (X ^ 1) -/ simp [wA_eq]
  --> a : wallis n = wA.L (X ^ n);  a✝ : wallis (n + 1) = wA.L (X ^ (n + 1))
  --> ⊢ wallis (n + 2) = wA.L (X ^ (n + 2))
  | more n a _ => rw [wallis, wA_rec, ← a, if_neg (by omega), if_neg (by omega), Nat.add_sub_cancel]; push_cast; /-> ⊢ (↑n + 2 - 1) / (↑n + 2) * wallis n = (↑n + 1) / (↑n + 2) * wallis n -/ ring

lemma qa_eq (j b) : qa j b = wA.q j b ∧ ea j b = wA.e j b := by
  refine wA.rhombus (fun b => ?_) (fun b => ?_) (fun j b => ?_) (fun j b => ?_) j b <;> simp only [qa, ea] <;> rw [qd]
  --> ⊢ (if 2 * 0 = 0 then 0 else if 2 * 0 + b < 2 * 0 then 0 else if 2 * 0 = 1 then wallis (2 * 0 + b) / wallis (2 * 0 + b - 1) else if 2 * 0 % 2 = 0 then qd (2 * 0 + b) (2 * 0 - 1) + qd (2 * 0 + b - 1) (2 * 0 - 2) - qd (2 * 0 + b - 1) (2 * 0 - 1) else qd (2 * 0 + b) (2 * 0 - 1) * qd (2 * 0 + b - 1) (2 * 0 - 2) / qd (2 * 0 + b - 1) (2 * 0 - 1)) = 0
  · simp
  · simp [wallis_eq, add_comm]
  · rw [if_neg (by omega), if_neg (by omega), if_neg (by omega), if_pos (by omega)]
    --> ⊢ qd (2 * (j + 1) + b) (2 * (j + 1) - 1) + qd (2 * (j + 1) + b - 1) (2 * (j + 1) - 2) - qd (2 * (j + 1) + b - 1) (2 * (j + 1) - 1) = qd (2 * j + 1 + (b + 1)) (2 * j + 1) + qd (2 * j + (b + 1)) (2 * j) - qd (2 * j + 1 + b) (2 * j + 1)
    exact congrArg₂ _ (congrArg₂ _ (congrArg₂ qd (by omega) (by omega)) (congrArg₂ qd (by omega) (by omega))) (congrArg₂ qd (by omega) (by omega))
  · rw [if_neg (by omega), if_neg (by omega), if_neg (by omega), if_neg (by omega)]
    --> ⊢ qd (2 * (j + 1) + 1 + b) (2 * (j + 1) + 1 - 1) * qd (2 * (j + 1) + 1 + b - 1) (2 * (j + 1) + 1 - 2) / qd (2 * (j + 1) + 1 + b - 1) (2 * (j + 1) + 1 - 1) = qd (2 * (j + 1) + (b + 1)) (2 * (j + 1)) * qd (2 * j + 1 + (b + 1)) (2 * j + 1) / qd (2 * (j + 1) + b) (2 * (j + 1))
    exact congrArg₂ _ (congrArg₂ _ (congrArg₂ qd (by omega) (by omega)) (congrArg₂ qd (by omega) (by omega))) (congrArg₂ qd (by omega) (by omega))
lemma Pm_eq (k) : Pm k = wA.jacobi (4 * k) := by ext j o; /-> j o : ℕ  ⊢ Pm k j o = wA.jacobi (4 * k) j o -/ simp only [Pm, qa_eq, Weight.jacobi]
lemma Km_eq (k) : Km k = heunM k := by
  have this (j) : Numerics.second k j = wA.sub j (4 * k) := by simp only [Numerics.second, Weight.sub_sum, Pm_eq, Weight.jacobi, one_ne_zero, if_false, if_true]
  ext j o; /-> j o : ℕ  ⊢ Km k j o = heunM k j o -/ simp only [Km, this, Pm_eq, heunM]
lemma ha_eq (k j) : ha k j = wA.h j (4 * k) / (π / 2) / (if k = 0 then 1 else 2) := by
  induction j with
  --> ⊢ ha k 0 = wA.h 0 (4 * k) / (π / 2) / if k = 0 then 1 else 2
  | zero => rw [ha, if_pos rfl, wallis_eq, Weight.h, Weight.P, Weight.mo_eq, mul_one, add_zero]
  --> ih : ha k j = wA.h j (4 * k) / (π / 2) / if k = 0 then 1 else 2
  --> ⊢ ha k (j + 1) = wA.h (j + 1) (4 * k) / (π / 2) / if k = 0 then 1 else 2
  | succ j ih => rw [ha, if_neg (by omega), Nat.add_sub_cancel, ih, Pm_eq, Weight.h_succ]; /-> ⊢ (wA.h j (4 * k) / (π / 2) / if k = 0 then 1 else 2) * wA.jacobi (4 * k) (j + 1) 0 = wA.h j (4 * k) * wA.jacobi (4 * k) (j + 1) 0 / (π / 2) / if k = 0 then 1 else 2 -/ ring
lemma ha_pos (k j) : 0 < ha k j := by have := wA.h_pos j (4 * k); rw [ha_eq]; /-> this : 0 < wA.h j (4 * k)  ⊢ 0 < wA.h j (4 * k) / (π / 2) / if k = 0 then 1 else 2 -/ positivity

lemma chain {k dk : ℕ} (h : 1 ≤ k + dk) (i : ℕ) (hi : i ≤ 4) (j) : X ^ (i - 2 * dk) * wA.P j (4 * k) =
    bap (i + 1) (min i (2 * dk)) (Vchain i k dk) (wA.P · (4 * k + min i (2 * dk) - (i - 2 * dk))) j := by
  induction i with
  --> hi : 0 ≤ 4
  --> ⊢ X ^ (0 - 2 * dk) * wA.P j (4 * k) = bap (0 + 1) (min 0 (2 * dk)) (Vchain 0 k dk) (fun x => wA.P x (4 * k + min 0 (2 * dk) - (0 - 2 * dk))) j
  | zero => simp [bap]; rw [Vchain]; /-> ⊢ wA.P j (4 * k) = (if 0 = 0 then 1 else ∑ u ∈ range 2, if u ≤ 0 ∧ 0 - u < 0 ∧ min (0 - 1) (2 * dk) ≤ j + (0 - u) then Vchain (0 - 1) k dk j (0 - u) * Vstep (0 - 1) k dk (j + (0 - u) - min (0 - 1) (2 * dk)) u else 0) • wA.P j (4 * k) -/ simp
  | succ i ih =>
    --> ih : i ≤ 4 → X ^ (i - 2 * dk) * wA.P j (4 * k) = bap (i + 1) (min i (2 * dk)) (Vchain i k dk) (fun x => wA.P x (4 * k + min i (2 * dk) - (i - 2 * dk))) j
    --> hi : i + 1 ≤ 4
    --> ⊢ X ^ (i + 1 - 2 * dk) * wA.P j (4 * k) = bap (i + 1 + 1) (min (i + 1) (2 * dk)) (Vchain (i + 1) k dk) (fun x => wA.P x (4 * k + min (i + 1) (2 * dk) - (i + 1 - 2 * dk))) j
    have ih := ih (by omega)
    --> ih : X ^ (i - 2 * dk) * wA.P j (4 * k) = bap (i + 1) (min i (2 * dk)) (Vchain i k dk) (fun x => wA.P x (4 * k + min i (2 * dk) - (i - 2 * dk))) j
    have e : Vchain (i + 1) k dk = bmul (i + 1) (min i (2 * dk)) 2 (Vchain i k dk) (Vstep i k dk) := by
      ext j o; rw [Vchain, if_neg (by omega)]; rfl
    by_cases c : i < 2 * dk
    --> c : i < 2 * dk
    · rw [e, ← bap_bap (n := i + 1) (n' := 2) (w := min i (2 * dk)) (w' := 1) (N := i + 1 + 1) (W := min (i + 1) (2 * dk)) le_rfl (by omega), show i + 1 - 2 * dk = i - 2 * dk by omega, ih,
        show 4 * k + min i (2 * dk) - (i - 2 * dk) = 4 * k + i by omega, show 4 * k + min (i + 1) (2 * dk) - (i - 2 * dk) = 4 * k + i + 1 by omega]
      --> ⊢ bap (i + 1) (min i (2 * dk)) (Vchain i k dk) (fun x => wA.P x (4 * k + i)) j = bap (i + 1) (min i (2 * dk)) (Vchain i k dk) (bap 2 1 (Vstep i k dk) fun x => wA.P x (4 * k + i + 1)) j
      refine congrArg (bap _ _ _ · j) (funext fun j => ?_)
      --> ih✝ : i ≤ 4 → X ^ (i - 2 * dk) * wA.P j✝ (4 * k) = bap (i + 1) (min i (2 * dk)) (Vchain i k dk) (fun x => wA.P x (4 * k + min i (2 * dk) - (i - 2 * dk))) j✝
      --> ih : X ^ (i - 2 * dk) * wA.P j✝ (4 * k) = bap (i + 1) (min i (2 * dk)) (Vchain i k dk) … j✝
      --> ⊢ wA.P j (4 * k + i) = bap 2 1 (Vstep i k dk) (fun x => wA.P x (4 * k + i + 1)) j
      rw [wA.e_step]; unfold Vstep; /-> ⊢ bap 2 1 (fun j u => if u = 0 then wA.e j (4 * k + i) else 1) (fun x => wA.P x (4 * k + i + 1)) j = bap 2 1 (fun j u => if u = 0 then if i < 2 * dk then ea j (4 * k + i) else qa j (4 * k + 4 * dk - (i + 1)) else 1) (fun x => wA.P x (4 * k + i + 1)) j -/ simp only [c, if_true, qa_eq]
    --> c : ¬i < 2 * dk
    · rw [e, ← bap_bap (n := i + 1) (n' := 2) (w := min i (2 * dk)) (w' := 0) (N := i + 1 + 1) (W := min (i + 1) (2 * dk)) le_rfl (by omega), show 4 * k + min (i + 1) (2 * dk) - (i + 1 - 2 * dk) = 4 * k + 4 * dk - (i + 1) by omega,
        show i + 1 - 2 * dk = i - 2 * dk + 1 by omega, pow_succ', mul_assoc, ih,
        show 4 * k + min i (2 * dk) - (i - 2 * dk) = 4 * k + 4 * dk - (i + 1) + 1 by omega]
      --> ⊢ X * bap (i + 1) (min i (2 * dk)) (Vchain i k dk) (fun x => wA.P x (4 * k + 4 * dk - (i + 1) + 1)) j = bap (i + 1) (min i (2 * dk)) (Vchain i k dk) (bap 2 0 (Vstep i k dk) fun x => wA.P x (4 * k + 4 * dk - (i + 1))) j
      rw [← LinearMap.mulLeft_apply ℝ (X : ℝ[X]), bap_map]
      --> ⊢ bap (i + 1) (min i (2 * dk)) (Vchain i k dk) (fun i_1 => (LinearMap.mulLeft ℝ X) (wA.P i_1 (4 * k + 4 * dk - (i + 1) + 1))) j = …
      refine congrArg (bap _ _ _ · j) (funext fun j => ?_)
      --> ih✝ : i ≤ 4 → X ^ (i - 2 * dk) * wA.P j✝ (4 * k) = bap (i + 1) (min i (2 * dk)) (Vchain i k dk) (fun x => wA.P x (4 * k + min i (2 * dk) - (i - 2 * dk))) j✝
      --> ih : X ^ (i - 2 * dk) * wA.P j✝ (4 * k) = bap (i + 1) (min i (2 * dk)) (Vchain i k dk) … j✝
      --> ⊢ (LinearMap.mulLeft ℝ X) (wA.P j (4 * k + 4 * dk - (i + 1) + 1)) = bap 2 0 (Vstep i k dk) (fun x => wA.P x (4 * k + 4 * dk - (i + 1))) j
      rw [LinearMap.mulLeft_apply, wA.q_step]; unfold Vstep; /-> ⊢ bap 2 0 (fun j u => if u = 0 then wA.q j (4 * k + 4 * dk - (i + 1)) else 1) … j = bap 2 0 (fun j u => if u = 0 then if i < 2 * dk then ea j (4 * k + i) else qa j (4 * k + 4 * dk - (i + 1)) else 1) (fun x => wA.P x (4 * k + 4 * dk - (i + 1))) j -/ simp only [c, if_false, qa_eq]

def Ya (k j : ℕ) : ℝ[X] := X ^ (2 * k) * wA.P j (4 * k)
/-- Multiplication by `(p q)²`, applied to a family. -/
def vap (Y : ℕ → ℕ → ℝ) (k j : ℕ) : ℝ := ∑ dk ∈ range 3, if 1 ≤ k + dk then bap 5 (2 * dk) (Vm k dk) (Y (k + dk - 1)) j else 0

lemma vap_eq (B : ℝ[X] →ₗ[ℝ] ℝ[X] →ₗ[ℝ] ℝ) (k j) : B (X ^ 2 * Ya k j) (X ^ 2 * Tk k) = vap (fun k j => B (Ya k j) (Tk k)) k j := by
  rw [Tk_rec, bap_map]
  --> ⊢ bap 3 1 gm (fun i => (B (X ^ 2 * Ya k j)) (Tk i)) k = vap (fun k j => (B (Ya k j)) (Tk k)) k j
  refine sum_congr rfl fun dk hd => if_ctx_congr .rfl (fun h => ?_) fun _ => rfl
  --> dk : ℕ;  hd : dk ∈ range 3;  h : 1 ≤ k + dk
  --> ⊢ gm k dk • … (k + dk - 1) = bap 5 (2 * dk) (Vm k dk) ((fun k j => (B (Ya k j)) (Tk k)) (k + dk - 1)) j
  have hd := mem_range.1 hd
  --> hd : dk < 3
  have c := congrArg (B.flip (Tk (k + dk - 1)) ∘ₗ LinearMap.mulLeft ℝ (X ^ (2 * (k + dk - 1)))) (chain h 4 le_rfl j)
  --> c : (B.flip (Tk (k + dk - 1)) ∘ₗ LinearMap.mulLeft ℝ (X ^ (2 * (k + dk - 1)))) (X ^ (4 - 2 * dk) * wA.P j (4 * k)) = (B.flip (Tk (k + dk - 1)) ∘ₗ LinearMap.mulLeft ℝ (X ^ (2 * (k + dk - 1)))) (bap (4 + 1) (min 4 (2 * dk)) (Vchain 4 k dk) (fun x => wA.P x (4 * k + min 4 (2 * dk) - (4 - 2 * dk))) j)
  rw [bap_map, show 4 * k + min 4 (2 * dk) - (4 - 2 * dk) = 4 * (k + dk - 1) by omega, show min 4 (2 * dk) = 2 * dk by omega] at c
  --> c : … = bap (4 + 1) (2 * dk) (Vchain 4 k dk) (fun i => … (wA.P i (4 * (k + dk - 1)))) j
  simp only [LinearMap.comp_apply, LinearMap.flip_apply, LinearMap.mulLeft_apply, ← mul_assoc, ← pow_add] at c
  --> c : (B (X ^ (2 * (k + dk - 1) + (4 - 2 * dk)) * wA.P j (4 * k))) (Tk (k + dk - 1)) = bap (4 + 1) (2 * dk) (Vchain 4 k dk) (fun i => (B (X ^ (2 * (k + dk - 1)) * wA.P i (4 * (k + dk - 1)))) (Tk (k + dk - 1))) j
  rw [show 2 * (k + dk - 1) + (4 - 2 * dk) = 2 + 2 * k by omega, pow_add, mul_assoc] at c
  --> c : (B (X ^ 2 * (X ^ (2 * k) * wA.P j (4 * k)))) (Tk (k + dk - 1)) = …
  exact (congrArg (gm k dk * ·) c).trans (bap_mul ..).symm

def Yv (p q : ℝ) (k j : ℕ) : ℝ := Ev p q k (wA.P j (4 * k))
def Kv (p q : ℝ) (k j : ℕ) : ℝ := Kb p q (Ya k j) (Tk k)
lemma Yv_eq (p q k j) : Yv p q k j = (Ya k j).eval p * (Tk k).eval q := Ev_eq ..

lemma bap_smul (n w A) (c : ℝ) (e : ℕ → ℝ) (j) : bap n w A (fun i => c * e i) j = c * bap n w A e j := (bap_map (LinearMap.mulLeft ℝ c) ..).symm
lemma bap_one {M : Type*} [AddCommGroup M] [Module ℝ M] (e : ℕ → M) (j) : bap 3 1 (fun _ o => if o = 1 then 1 else 0) e j = e j := by simp [bap, sum_range_succ]
lemma aap_add (A B Y k j) : aap (fun k dk j o => A k dk j o + B k dk j o) Y k j = aap A Y k j + aap B Y k j := by
  simp only [aap, bap_add, ← sum_add_distrib, ite_add_zero]
lemma aap_mul (c : ℝ) (A Y k j) : aap (fun k dk j o => c * A k dk j o) Y k j = c * aap A Y k j := by
  simp only [aap, bap_mul, mul_sum, mul_ite, mul_zero]
lemma aap_then (A : ℕ → ℕ → ℕ → ℝ) (Y k j) : aap (fun k dk => bmul 3 1 5 (A k) (Vm k dk)) Y k j = bap 3 1 (A k) (vap Y k) j := by
  simp only [aap, ← bap_bap (n := 3) (n' := 5) (N := 7) le_rfl rfl]
  --> ⊢ (∑ x ∈ range 3, if 1 ≤ k + x then bap 3 1 (A k) (bap 5 (2 * x) (Vm k x) (Y (k + x - 1))) j else 0) = bap 3 1 (A k) (vap Y k) j
  unfold vap; simp only [bap.eq_1 3, sum_range_succ, sum_range_zero, smul_eq_mul]
  by_cases a : 1 ≤ k <;> by_cases b : 1 ≤ j <;> simp [a, b] <;> ring

lemma angular {p : ℝ} (hp : p ≠ 0) (q k j) :
    aap (Araw 0) (Yv p q) k j = -(1 + (p * q) ^ 2) * Kv p q k j ∧
    aap (Araw 1) (Yv p q) k j = (Kb p q (X ^ 2 * Ya k j) (X ^ 2 * Tk k) - (p * q) ^ 2 * Kv p q k j) / 2 ∧
    aap (Araw 2) (Yv p q) k j = smax * (repulsion * (1 - (p * q) ^ 2) - 4 * charge * p) * Yv p q k j ∧
    aap (Araw 3) (Yv p q) k j = -p * (1 - (p * q) ^ 2) * Yv p q k j := by
  have P (k j) : bap 3 1 (Pm k) (Yv p q k) j = p * Yv p q k j := by
    unfold Yv; rw [← bap_map, Pm_eq, ← Weight.three_term]; simp only [Ev_eq, eval_mul, eval_X]; /-> ⊢ eval p (X ^ (2 * k)) * (p * eval p (wA.P j (4 * k))) * eval q (Tk k) = p * (eval p (X ^ (2 * k)) * eval p (wA.P j (4 * k)) * eval q (Tk k)) -/ ring
  have K (k) : bap 3 1 (Km k) (Yv p q k) = Kv p q k := by
    ext j; unfold Yv; rw [← bap_map, Km_eq, ← heun_P, ← Kb_heun hp]; /-> ⊢ Kb p q (X ^ (2 * k) * wA.P j (4 * k)) (Tk k) = Kv p q k j -/ rfl
  have V (k) : vap (Yv p q) k = fun j => (p * q) ^ 2 * Yv p q k j := by
    ext j
    --> ⊢ vap (Yv p q) k j = (p * q) ^ 2 * Yv p q k j
    have := vap_eq ((LinearMap.mul ℝ ℝ).compl₁₂ (leval p) (leval q)) k j
    --> this : (((LinearMap.mul ℝ ℝ).compl₁₂ (leval p) (leval q)) (X ^ 2 * Ya k j)) (X ^ 2 * Tk k) = vap (fun k j => (((LinearMap.mul ℝ ℝ).compl₁₂ (leval p) (leval q)) (Ya k j)) (Tk k)) k j
    simp only [LinearMap.compl₁₂_apply, LinearMap.mul_apply', leval_apply, ← Yv_eq] at this
    --> this : eval p (X ^ 2 * Ya k j) * eval q (X ^ 2 * Tk k) = vap (fun k j => Yv p q k j) k j
    rw [← this, Yv_eq]; simp only [eval_mul, eval_pow, eval_X]; /-> ⊢ p ^ 2 * eval p (Ya k j) * (q ^ 2 * eval q (Tk k)) = (p * q) ^ 2 * (eval p (Ya k j) * eval q (Tk k)) -/ ring
  have a : aap VK (Yv p q) k j = (p * q) ^ 2 * Kv p q k j := (aap_then Km ..).trans (by rw [V, bap_smul, K])
  have b : aap VP (Yv p q) k j = (p * q) ^ 2 * (p * Yv p q k j) := (aap_then Pm ..).trans (by rw [V, bap_smul, P])
  have c : aap KV (Yv p q) k j = Kb p q (X ^ 2 * Ya k j) (X ^ 2 * Tk k) := by
    refine Eq.trans (b := vap (Kv p q) k j) ?_ (vap_eq (LinearMap.mk₂ ℝ (Kb p q) ?_ ?_ ?_ ?_) k j).symm
    --> ⊢ aap KV (Yv p q) k j = vap (Kv p q) k j
    · simp only [vap, ← K, bap_bap (n := 5) (n' := 3) (N := 7) le_rfl (add_comm _ _)]; /-> ⊢ aap KV (Yv p q) k j = ∑ x ∈ range 3, if 1 ≤ k + x then bap 7 (1 + 2 * x) (bmul 5 (2 * x) 3 (Vm k x) (Km (k + x - 1))) (Yv p q (k + x - 1)) j else 0 -/ rfl
    --> ⊢ ∀ (m₁ m₂ n : ℝ[X]), Kb p q (m₁ + m₂) n = Kb p q m₁ n + Kb p q m₂ n
    all_goals intros; simp only [Kb, derivative_add, derivative_smul, eval_add, eval_smul, smul_eq_mul]; ring
  have d : aap (fun k dk j o => if 1 ≤ o ∧ o - 1 < 5 then Vm k dk j (o - 1) else 0) (Yv p q) k j = (p * q) ^ 2 * Yv p q k j := by
    refine Eq.trans ?_ (congrFun (V k) j)
    --> ⊢ aap (fun k dk j o => if 1 ≤ o ∧ o - 1 < 5 then Vm k dk j (o - 1) else 0) (Yv p q) k j = vap (Yv p q) k j
    simp only [vap, bap_pad (n := 5) (n' := 7) 1 (by omega) (add_comm _ _)]; /-> ⊢ … = ∑ x ∈ range 3, if 1 ≤ k + x then bap 7 (1 + 2 * x) (fun j o => if 1 ≤ o ∧ o - 1 < 5 then Vm k x j (o - 1) else 0) (Yv p q (k + x - 1)) j else 0 -/ rfl
  have e (t) : aap (Araw t) (Yv p q) k j = aap (across t) (Yv p q) k j + bap 3 1 (within t k) (Yv p q k) j := by
    unfold Araw; rw [aap_add, bap_pad (n' := 7) (w' := 3) 2 (by omega) rfl, add_right_inj]
    --> ⊢ aap (fun k dk j o => if dk = 1 then if 2 ≤ o ∧ o - 2 < 3 then within t k j (o - 2) else 0 else 0) (Yv p q) k j = bap 7 3 (fun j o => if 2 ≤ o ∧ o - 2 < 3 then within t k j (o - 2) else 0) (Yv p q k) j
    have (n w) (e : ℕ → ℝ) : bap n w (fun _ _ => 0) e j = 0 := by simp [bap]
    --> this : ∀ (n w : ℕ) (e : ℕ → ℝ), bap n w (fun x x_1 => 0) e j = 0
    simp [aap, sum_range_succ, this]
  have z : bap 3 1 (fun _ _ => 0) (Yv p q k) j = 0 := by simp [bap]
  --> z : bap 3 1 (fun x x_1 => 0) (Yv p q k) j = 0
  simp only [e]; unfold across within
  simp only [Nat.reduceEqDiff, if_true, if_false, one_ne_zero, OfNat.ofNat_ne_zero, aap_add, aap_mul, bap_add, bap_mul, a, b, c, d, P, K, bap_one, z]
  refine ⟨?_, ?_, ?_, ?_⟩ <;> ring

abbrev wr : Weight := wR (2 * m - 1)
lemma qr_eq (n a) : qr n a = wr.q n a ∧ er n a = wr.e n a := wR_coeffs ..
lemma Xm_eq : Xm = wr.jacobi 0 := by ext n o; /-> n o : ℕ  ⊢ Xm n o = wr.jacobi 0 n o -/ simp only [Xm, qr_eq, Weight.jacobi]
lemma hr_eq (n) : hr n = wr.h n 0 / wr.h 0 0 := by
  induction n with
  --> ⊢ hr 0 = wr.h 0 0 / wr.h 0 0
  | zero => rw [hr, if_pos rfl, div_self (wr.h_pos 0 0).ne']
  --> j : ℕ;  ih : hr j = wr.h j 0 / wr.h 0 0  ⊢ hr (j + 1) = wr.h (j + 1) 0 / wr.h 0 0
  | succ j ih => rw [hr, if_neg (by omega), Nat.add_sub_cancel, ih, Xm_eq, Weight.h_succ]; /-> ⊢ wr.h j 0 / wr.h 0 0 * wr.jacobi 0 (j + 1) 0 = wr.h j 0 * wr.jacobi 0 (j + 1) 0 / wr.h 0 0 -/ ring
lemma hr_pos (n) : 0 < hr n := hr_eq n ▸ div_pos (wr.h_pos _ _) (wr.h_pos _ _)

/-- `s d/ds`, in terms of `x = 1 - (s / smax) ^ (1 / m)`. -/
def Dx : ℝ[X] →ₗ[ℝ] ℝ[X] := (m : ℝ)⁻¹ • (LinearMap.mulLeft ℝ (X - 1) ∘ₗ derivative)
lemma Dx_eq (g) : Dx g = (m : ℝ)⁻¹ • ((X - 1) * derivative g) := rfl
def Fr (a n : ℕ) : ℝ[X] := X ^ a * wr.P n a
def Dt (t : ℕ) : ℝ[X] →ₗ[ℝ] ℝ[X] := if t = 0 then .id else Dx

lemma Rstep_eq (t a) : bap 2 0 (Rstep t a) (Fr a) = fun n => Dt t (Fr (a + 1) n) := by
  funext n
  --> n : ℕ  ⊢ bap 2 0 (Rstep t a) (Fr a) n = (Dt t) (Fr (a + 1) n)
  simp only [bap, sum_range_succ, sum_range_zero, Nat.zero_le, if_true, Rstep, one_ne_zero, if_false, qr_eq, Dt, Fr, Nat.sub_zero, add_zero]
  --> ⊢ 0 + (if t = 0 then wr.q n a else -(↑n + ↑(2 * m - 1) + 1) * wr.q n a / ↑m) • (X ^ a * wr.P n a) + (if t = 0 then 1 else (↑n + ↑a + 1) / ↑m) • (X ^ a * wr.P (n + 1) a) = (if t = 0 then LinearMap.id else Dx) (X ^ (a + 1) * wr.P n (a + 1))
  split_ifs
  --> h✝ : t = 0
  --> ⊢ 0 + wr.q n a • (X ^ a * wr.P n a) + 1 • (X ^ a * wr.P (n + 1) a) = LinearMap.id (X ^ (a + 1) * wr.P n (a + 1))
  · simp only [LinearMap.id_apply, Weight.P_succ, smul_eq_C_mul, C_1]; /-> ⊢ 0 + C (wr.q n a) * (X ^ a * wr.P n a) + 1 * (X ^ a * (X * wr.P n (a + 1) - C (wr.q n a) * wr.P n a)) = X ^ (a + 1) * wr.P n (a + 1) -/ ring
  --> h✝ : ¬t = 0
  --> ⊢ 0 + (-(↑n + ↑(2 * m - 1) + 1) * wr.q n a / ↑m) • (X ^ a * wr.P n a) + ((↑n + ↑a + 1) / ↑m) • (X ^ a * wr.P (n + 1) a) = Dx (X ^ (a + 1) * wr.P n (a + 1))
  · rw [Dx_eq, ladder]; simp only [mul_sub, mul_smul_comm]; /-> ⊢ … = (↑m)⁻¹ • ((↑n + ↑a + 1) • (X ^ a * (wR (2 * m - 1)).P (n + 1) a) - ((↑n + ↑(2 * m - 1) + 1) * (wR (2 * m - 1)).q n a) • (X ^ a * (wR (2 * m - 1)).P n a)) -/ module
lemma R2_eq (t n) : bap 4 0 (R2 t) (Fr 0) n = Dt (t - 1) (Dt t (Fr 3 n)) := by
  have a : R2 t = bmul 3 0 2 (bmul 2 0 2 (Rstep t 2) (Rstep (t - 1) 1)) (Rstep 0 0) := rfl
  have b : bap 2 0 (Rstep 0 0) (Fr 0) = Fr 1 := Rstep_eq 0 0
  rw [a, ← bap_bap (w := 0) (w' := 0) (W := 0) (n' := 2) (by omega) rfl, b, ← bap_bap (w := 0) (w' := 0) (W := 0) (n' := 2) (by omega) rfl, Rstep_eq, ← bap_map, Rstep_eq]
lemma Sm_eq (i n) : bap (2 * i + 4) i (Sm i) (Fr 0) n = (1 - X) ^ i * Fr 3 n := by
  induction i with
  | zero =>
    --> ⊢ bap (2 * 0 + 4) 0 (Sm 0) (Fr 0) n = (1 - X) ^ 0 * Fr 3 n
    rw [pow_zero, one_mul]
    --> ⊢ bap (2 * 0 + 4) 0 (Sm 0) (Fr 0) n = Fr 3 n
    refine Eq.trans (sum_congr rfl fun o ho => ?_) (R2_eq 0 n)
    --> o : ℕ;  ho : o ∈ range (2 * 0 + 4)
    --> ⊢ (if 0 ≤ n + o then Sm 0 n o • Fr 0 (n + o - 0) else 0) = if 0 ≤ n + o then R2 0 n o • Fr 0 (n + o - 0) else 0
    rw [Sm, if_pos rfl, if_pos (mem_range.1 ho)]
  | succ i ih =>
    --> ih : bap (2 * i + 4) i (Sm i) (Fr 0) n = (1 - X) ^ i * Fr 3 n
    --> ⊢ bap (2 * (i + 1) + 4) (i + 1) (Sm (i + 1)) (Fr 0) n = (1 - X) ^ (i + 1) * Fr 3 n
    have e : Sm (i + 1) = bmul (2 * i + 4) i 3 (Sm i) Tm := by ext j o; rw [Sm, if_neg (by omega)]; /-> j o : ℕ  ⊢ (∑ u ∈ range 3, if u ≤ o ∧ o - u < 2 * (i + 1 - 1) + 4 ∧ i + 1 - 1 ≤ j + (o - u) then Sm (i + 1 - 1) j (o - u) * Tm (j + (o - u) - (i + 1 - 1)) u else 0) = bmul (2 * i + 4) i 3 (Sm i) Tm j o -/ rfl
    have t : bap 3 1 Tm (Fr 0) = fun n => LinearMap.mulLeft ℝ (1 - X) (Fr 0 n) := by
      funext n
      --> ih : bap (2 * i + 4) i (Sm i) (Fr 0) n✝ = (1 - X) ^ i * Fr 3 n✝
      --> ⊢ bap 3 1 Tm (Fr 0) n = (LinearMap.mulLeft ℝ (1 - X)) (Fr 0 n)
      have := bap_lin 3 1 1 (-1) (fun _ o => if o = 1 then 1 else 0) Xm (Fr 0) n
      --> this : bap 3 1 (fun j o => (1 * if o = 1 then 1 else 0) + -1 * Xm j o) (Fr 0) n = 1 • bap 3 1 (fun x o => if o = 1 then 1 else 0) (Fr 0) n + -1 • bap 3 1 Xm (Fr 0) n
      simp only [one_mul] at this
      --> this : bap 3 1 (fun j o => (if o = 1 then 1 else 0) + -1 * Xm j o) (Fr 0) n = …
      refine this.trans ?_
      --> ⊢ 1 • bap 3 1 (fun x o => if o = 1 then 1 else 0) (Fr 0) n + -1 • bap 3 1 Xm (Fr 0) n = …
      rw [bap_one, Xm_eq]; unfold Fr; simp only [pow_zero, one_mul, ← Weight.three_term, LinearMap.mulLeft_apply, one_smul, neg_smul]; /-> ⊢ wr.P n 0 + -(X * wr.P n 0) = (1 - X) * wr.P n 0 -/ ring
    rw [e, ← bap_bap (by omega) rfl, t, ← bap_map, ih, LinearMap.mulLeft_apply]; /-> ⊢ (1 - X) * ((1 - X) ^ i * Fr 3 n) = (1 - X) ^ (i + 1) * Fr 3 n -/ ring

def xs (s : ℝ) : ℝ := 1 - (s / smax) ^ (m : ℝ)⁻¹
/-- The radial function of a polynomial, which is cut off at `smax`. -/
def cut (s : ℝ) : ℝ[X] →ₗ[ℝ] ℝ := if s ≤ smax then leval (xs s) else 0
lemma cut_eq (s g) : cut s g = if s ≤ smax then g.eval (xs s) else 0 := by unfold cut; /-> ⊢ (if s ≤ smax then leval (xs s) else 0) g = if s ≤ smax then eval (xs s) g else 0 -/ split_ifs <;> rfl

section
variable (hm : 0 < m) (hs : 0 < smax)
include hm hs

lemma radial {s : ℝ} (h : 0 < s) (z n) (R : ℕ → ℝ) (hR : ∀ t, R t = bap (2 * half t + 4) (half t) (Rraw z t) (fun n => cut s (Fr 0 n)) n) :
    R 0 = cut s (Fr 3 n) ∧ R 1 = cut s (Dx (Fr 3 n)) ∧ R 2 = s / smax * cut s (Fr 3 n) ∧
      R 3 = cut s (Dx (Dx (Fr 3 n))) + 2 * cut s (Dx (Fr 3 n)) + (energy + z) * s ^ 2 * cut s (Fr 3 n) := by
  have a (t) : bap 4 0 (R2 t) (fun n => cut s (Fr 0 n)) n = cut s (Dt (t - 1) (Dt t (Fr 3 n))) := by rw [← bap_map, R2_eq]
  have b (t) (ht : t < 2) : R t = cut s (Dt (t - 1) (Dt t (Fr 3 n))) := by
    rw [hR, ← a, half, show t - 1 = 0 by omega, zero_mul]
    --> ⊢ bap (2 * 0 + 4) 0 (Rraw z t) (fun n => (cut s) (Fr 0 n)) n = bap 4 0 (R2 t) (fun n => (cut s) (Fr 0 n)) n
    exact sum_congr rfl fun o ho => by rw [Rraw, if_pos ht, if_pos (mem_range.1 ho)]
  have c (g) : cut s ((1 - X) ^ m * g) = s / smax * cut s g := by
    simp only [cut_eq, eval_mul, eval_pow, eval_sub, eval_one, eval_X, mul_ite, mul_zero]
    --> ⊢ (if s ≤ smax then (1 - xs s) ^ m * eval (xs s) g else 0) = if s ≤ smax then s / smax * eval (xs s) g else 0
    rw [xs, sub_sub_cancel, rpow_inv_natCast_pow (by positivity) hm.ne']
  refine ⟨b 0 (by omega), b 1 (by omega), ?_, ?_⟩
  --> ⊢ R 2 = s / smax * (cut s) (Fr 3 n)
  · rw [hR, show half 2 = m from one_mul _, show Rraw z 2 = Sm m by unfold Rraw; simp, ← bap_map, Sm_eq, c]
  --> ⊢ R 3 = (cut s) (Dx (Dx (Fr 3 n))) + 2 * (cut s) (Dx (Fr 3 n)) + (energy + ↑z) * s ^ 2 * (cut s) (Fr 3 n)
  · rw [hR, show half 3 = 2 * m by rw [half]]; unfold Rraw
    --> ⊢ bap (2 * (2 * m) + 4) (2 * m) (fun n o => if 3 < 2 then if o < 4 then R2 3 n o else 0 else if 3 = 2 then Sm m n o else (if 2 * m ≤ o ∧ o - 2 * m < 4 then Dm n (o - 2 * m) else 0) + (energy + ↑z) * smax ^ 2 * Sm (2 * m) n o) (fun n => (cut s) (Fr 0 n)) n = …
    simp only [Nat.reduceLT, Nat.reduceEqDiff, if_false, bap_add, bap_mul]
    --> ⊢ bap (2 * (2 * m) + 4) (2 * m) (fun j o => if 2 * m ≤ o ∧ o - 2 * m < 4 then Dm j (o - 2 * m) else 0) (fun n => (cut s) (Fr 0 n)) n + (energy + ↑z) * smax ^ 2 * bap (2 * (2 * m) + 4) (2 * m) (Sm (2 * m)) (fun n => (cut s) (Fr 0 n)) n = …
    rw [← bap_pad (w := 0) (2 * m) (by omega) (zero_add _).symm]; unfold Dm
    --> ⊢ bap 4 0 (fun n o => R2 2 n o + 2 * R2 1 n o) (fun n => (cut s) (Fr 0 n)) n + … = …
    rw [bap_add, bap_mul, a, a, ← bap_map, Sm_eq, two_mul m, pow_add, mul_assoc (_ ^ m), c, c]
    --> ⊢ (cut s) ((Dt (2 - 1)) ((Dt 2) (Fr 3 n))) + 2 * (cut s) ((Dt (1 - 1)) ((Dt 1) (Fr 3 n))) + (energy + ↑z) * smax ^ 2 * (s / smax * (s / smax * (cut s) (Fr 3 n))) = …
    simp only [Dt, Nat.reduceSub, one_ne_zero, OfNat.ofNat_ne_zero, if_true, if_false, LinearMap.id_apply]; /-> ⊢ … + (energy + ↑z) * smax ^ 2 * (s / smax * (s / smax * (cut s) (Fr 3 n))) = (cut s) (Dx (Dx (Fr 3 n))) + 2 * (cut s) (Dx (Fr 3 n)) + … -/ field_simp

lemma cut_deriv {g : ℝ[X]} (hg : X ^ 2 ∣ g) {s : ℝ} (h : 0 < s) : HasDerivAt (cut · g) (cut s (Dx g) / s) s := by
  have d : HasDerivAt (fun s => g.eval (xs s)) ((Dx g).eval (xs s) / s) s := by
    have p : s / smax ≠ 0 := by positivity
    refine ((g.hasDerivAt _).comp s ((((hasDerivAt_id' s).div_const smax).rpow_const (.inl p)).const_sub 1)).congr_deriv ?_
    --> ⊢ eval (1 - (s / smax) ^ (↑m)⁻¹) (derivative g) * -(1 / smax * (↑m)⁻¹ * (s / smax) ^ ((↑m)⁻¹ - 1)) = eval (xs s) (Dx g) / s
    simp only [Dx_eq, eval_smul, eval_mul, eval_sub, eval_one, eval_X, smul_eq_mul, xs, rpow_sub_one p]; field_simp; /-> ⊢ -((s / smax) ^ (1 / ↑m) * eval (1 - (s / smax) ^ (1 / ↑m)) (derivative g)) = eval (1 - (s / smax) ^ (1 / ↑m)) (derivative g) * (1 - (s / smax) ^ (1 / ↑m) - 1) -/ ring
  simp only [cut_eq]
  --> ⊢ HasDerivAt (fun x => if x ≤ smax then eval (xs x) g else 0) ((if s ≤ smax then eval (xs s) (Dx g) else 0) / s) s
  obtain l | e | l := lt_trichotomy s smax
  --> l : s < smax
  · rw [if_pos l.le]; /-> ⊢ HasDerivAt (fun x => if x ≤ smax then eval (xs x) g else 0) (eval (xs s) (Dx g) / s) s -/ exact d.congr_of_eventuallyEq ((eventually_le_nhds l).mono fun _ h => if_pos h)
  --> e : s = smax
  · have x : xs s = 0 := by rw [xs, e, div_self hs.ne', one_rpow, sub_self]
    have v : g.eval (xs s) = 0 ∧ (Dx g).eval (xs s) = 0 := by obtain ⟨k, rfl⟩ := hg; /-> k : ℝ[X];  d : HasDerivAt (fun s => eval (xs s) (X ^ 2 * k)) (eval (xs s) (Dx (X ^ 2 * k)) / s) s  ⊢ eval (xs s) (X ^ 2 * k) = 0 ∧ eval (xs s) (Dx (X ^ 2 * k)) = 0 -/ simp [x, Dx_eq]
    rw [← e, if_pos le_rfl, ← hasDerivWithinAt_univ, ← Set.Iic_union_Ioi (a := s)]
    --> ⊢ HasDerivWithinAt (fun x => if x ≤ s then eval (xs x) g else 0) (eval (xs s) (Dx g) / s) (Set.Iic s ∪ Set.Ioi s) s
    refine HasDerivWithinAt.union (d.hasDerivWithinAt.congr (fun _ h => if_pos (Set.mem_Iic.1 h)) (if_pos le_rfl)) ?_
    --> ⊢ HasDerivWithinAt (fun x => if x ≤ s then eval (xs x) g else 0) (eval (xs s) (Dx g) / s) (Set.Ioi s) s
    rw [v.2, zero_div]
    --> ⊢ HasDerivWithinAt (fun x => if x ≤ s then eval (xs x) g else 0) 0 (Set.Ioi s) s
    exact (hasDerivWithinAt_const s _ 0).congr (fun _ h => if_neg (not_le.2 h)) (by simp [v])
  --> l : smax < s
  · rw [if_neg l.not_ge, zero_div]
    --> ⊢ HasDerivAt (fun x => if x ≤ smax then eval (xs x) g else 0) 0 s
    exact (hasDerivAt_const s 0).congr_of_eventuallyEq ((eventually_gt_nhds l).mono fun _ h => if_neg h.not_ge)

lemma cut_rad (n) : Rad (cut · (Fr 3 n)) (cut · (Dx (Fr 3 n))) (cut · (Dx (Dx (Fr 3 n)))) := fun s h =>
  ⟨cut_deriv hm hs ((pow_dvd_pow X (by omega)).mul_right _) h, cut_deriv hm hs (by
    --> ⊢ X ^ 2 ∣ Dx (Fr 3 n)
    rw [Dx_eq, smul_eq_C_mul]; exact ((pow_sub_one_dvd_derivative_of_pow_dvd (n := 3) (dvd_mul_right _ _)).mul_left _).mul_left _) h⟩

omit hm hs in
@[fun_prop] lemma xs_cont : Continuous xs := continuous_const.sub ((continuous_rpow_const (by positivity)).comp (by fun_prop))
omit hm hs in
lemma cut_meas (g) : Measurable (cut · g) := by
  simp only [cut_eq]; /-> ⊢ Measurable fun x => if x ≤ smax then eval (xs x) g else 0 -/ exact Measurable.ite measurableSet_Iic (Continuous.measurable (by fun_prop)) measurable_const
omit hm hs in
lemma cut_bd (g) : Bd fun x => cut (ss x) g :=
  ⟨((cut_meas g).comp ss_cont.measurable).aemeasurable, fun R => ((Bd.cont (f := fun x => g.eval (xs (ss x))) (by fun_prop)).2 R).imp
    fun C h x u l => le_trans (by simp only [cut_eq]; split_ifs <;> simp) (h x u l)⟩

lemma cut_int (g) : IntegrableOn (fun s => s * cut s g) (Set.Ioi 0) ∧ ∫ s in Set.Ioi 0, s * cut s g = m * smax ^ 2 * wr.L g := by
  have c : Continuous fun s => s * g.eval (xs s) := by fun_prop
  constructor
  --> ⊢ IntegrableOn (fun s => s * (cut s) g) (Set.Ioi 0) volume
  · refine ((c.integrableOn_Ioc (a := 0) (b := smax)).congr_fun (fun s h => by simp [cut_eq, h.2]) measurableSet_Ioc).of_forall_sdiff_eq_zero measurableSet_Ioi
      fun s h => by rw [cut_eq, if_neg fun k => h.2 ⟨h.1, k⟩, mul_zero]
  --> ⊢ ∫ (s : ℝ) in Set.Ioi 0, s * (cut s) g = ↑m * smax ^ 2 * wr.L g
  rw [Ioi_cut hs.le (g := fun s => s * g.eval (xs s)) (fun s h => by simp [cut_eq, h.not_ge]) fun s _ h => by simp [cut_eq, h]]
  --> ⊢ ∫ (r : ℝ) in 0..smax, r * eval (xs r) g = ↑m * smax ^ 2 * wr.L g
  have := intervalIntegral.integral_comp_mul_deriv (a := 1) (b := 0) (fun x _ => (((hasDerivAt_id' x).const_sub 1).fun_pow m).const_mul smax) (by fun_prop) c
  --> this : ∫ (x : ℝ) in 1..0, ((fun s => s * eval (xs s) g) ∘ fun y => smax * (1 - y) ^ m) x * (smax * (↑m * (1 - x) ^ (m - 1) * -1)) = ∫ (x : ℝ) in smax * (1 - 1) ^ m..smax * (1 - 0) ^ m, x * eval (xs x) g
  simp only [sub_self, zero_pow hm.ne', mul_zero, sub_zero, one_pow, mul_one] at this
  --> this : … = ∫ (s : ℝ) in 0..smax, s * eval (xs s) g
  rw [← this, wR_eq, intervalIntegral.integral_symm, ← intervalIntegral.integral_neg, ← intervalIntegral.integral_const_mul]
  --> ⊢ ∫ (x : ℝ) in 0..1, -(((fun s => s * eval (xs s) g) ∘ fun y => smax * (1 - y) ^ m) x * (smax * (↑m * (1 - x) ^ (m - 1) * -1))) = ∫ (x : ℝ) in 0..1, ↑m * smax ^ 2 * (eval x g * (1 - x) ^ (2 * m - 1))
  refine intervalIntegral.integral_congr fun x hx => ?_
  --> x : ℝ;  hx : x ∈ Set.uIcc 0 1
  --> ⊢ -(((fun s => s * eval (xs s) g) ∘ fun y => smax * (1 - y) ^ m) x * (smax * (↑m * (1 - x) ^ (m - 1) * -1))) = ↑m * smax ^ 2 * (eval x g * (1 - x) ^ (2 * m - 1))
  rw [Set.uIcc_of_le zero_le_one] at hx
  --> hx : x ∈ Set.Icc 0 1
  simp only [Function.comp, xs]
  --> ⊢ -(smax * (1 - x) ^ m * eval (1 - (smax * (1 - x) ^ m / smax) ^ (↑m)⁻¹) g * …) = …
  rw [mul_div_cancel_left₀ _ hs.ne', pow_rpow_inv_natCast (sub_nonneg.2 hx.2) hm.ne', sub_sub_cancel, show 2 * m - 1 = m + (m - 1) by omega]; /-> ⊢ -(smax * (1 - x) ^ m * eval x g * …) = ↑m * smax ^ 2 * (eval x g * (1 - x) ^ (m + (m - 1))) -/ ring
end

def ang (x : Cf) (k j : ℕ) : ℝ := Yv (pp x) (qq x) k j / na k j
def rad (x : Cf) (n : ℕ) : ℝ := cut (ss x) (Fr 0 n) / nr n
/-- The functions of which the trial function is made. -/
def trial (k j n : ℕ) (x : Cf) : ℝ := cut (ss x) (Fr 3 n) * Yv (pp x) (qq x) k j

lemma Am_eq {k j} (h : 0 < Numerics.length k j) (t x) : aap (Am t) (ang x) k j = aap (Araw t) (Yv (pp x) (qq x)) k j / na k j := by
  simp only [aap, sum_div]
  --> ⊢ (∑ dk ∈ range 3, if 1 ≤ k + dk then bap 7 (1 + 2 * dk) (Am t k dk) (ang x (k + dk - 1)) j else 0) = ∑ i ∈ range 3, (if 1 ≤ k + i then bap 7 (1 + 2 * i) (Araw t k i) (Yv (pp x) (qq x) (k + i - 1)) j else 0) / na k j
  refine sum_congr rfl fun dk _ => ?_
  --> dk : ℕ;  x✝ : dk ∈ range 3
  --> ⊢ (if 1 ≤ k + dk then … else 0) = (if 1 ≤ k + dk then bap 7 (1 + 2 * dk) (Araw t k dk) (Yv (pp x) (qq x) (k + dk - 1)) j else 0) / na k j
  rw [ite_div, zero_div, ← bap_scale _ _ _ _ (na k) (na (k + dk - 1)) fun i => (sqrt_pos.2 (ha_pos _ i)).ne']
  --> ⊢ … = if 1 ≤ k + dk then bap 7 (1 + 2 * dk) (fun j o => Araw t k dk j o * na (k + dk - 1) (j + o - (1 + 2 * dk)) / na k j) (fun i => Yv (pp x) (qq x) (k + dk - 1) i / na (k + dk - 1) i) j else 0
  simp only [bap, Am, if_pos h, Numerics.trim, add_sub_cancel_right, ang]
lemma Rm_eq (z t x n) : bap (2 * half t + 4) (half t) (Rm z t) (rad x) n = bap (2 * half t + 4) (half t) (Rraw z t) (fun n => cut (ss x) (Fr 0 n)) n / ns n := by
  rw [← bap_scale _ _ _ _ ns nr fun i => (sqrt_pos.2 (hr_pos i)).ne']
  --> ⊢ … = bap (2 * half t + 4) (half t) (fun j o => Rraw z t j o * nr (j + o - half t) / ns j) (fun i => (cut (ss x)) (Fr 0 i) / nr i) n
  simp only [bap, Rm, Numerics.trim, add_sub_cancel_right, rad]

section
variable (hm : 0 < m) (hs : 0 < smax)
include hm hs

lemma trial_reg (k j n) : Reg (trial k j n) := Reg.mul ⟨(cut_rad hm hs n).reg (cut_bd _) (cut_bd _), cut_bd _⟩ (reg_Ev _ _)

lemma trial_eq {x} (hx : U x) (z k j n) : trial k j n x / (na k j * ns n) = ang x k j * bap 4 0 (Rm z 0) (rad x) n := by
  have := Rm_eq z 0 x n
  --> this : bap (2 * half 0 + 4) (half 0) (Rm z 0) (rad x) n = bap (2 * half 0 + 4) (half 0) (Rraw z 0) (fun n => (cut (ss x)) (Fr 0 n)) n / ns n
  rw [(radial hm hs hx.pos.2.2.2 z n _ fun _ => rfl).1, show half 0 = 0 from zero_mul _] at this
  --> this : bap (2 * 0 + 4) 0 (Rm z 0) (rad x) n = (cut (ss x)) (Fr 3 n) / ns n
  rw [this, trial, ang]; /-> ⊢ (cut (ss x)) (Fr 3 n) * Yv (pp x) (qq x) k j / (na k j * ns n) = Yv (pp x) (qq x) k j / na k j * ((cut (ss x)) (Fr 3 n) / ns n) -/ ring

lemma trial_lap {x} (hx : U x) {k j} (h : 0 < Numerics.length k j) (z n : ℕ) :
    ((pot charge repulsion x - (energy + z)) * trial k j n x - lap (trial k j n) x) / (na k j * ns n) =
      om x * ∑ t ∈ range 4, aap (Am t) (ang x) k j * bap (2 * half t + 4) (half t) (Rm z t) (rad x) n := by
  obtain ⟨s0, p0, _, _, e⟩ := hx.coords
  --> s0 : 0 < ss x;  p0 : 0 < pp x;  left✝¹ : 0 < 1 + pp x * qq x;  left✝ : 0 < 1 - pp x * qq x
  --> e : rr 0 x = ss x * (1 + pp x * qq x) / 2 ∧ rr 1 x = ss x * (1 - pp x * qq x) / 2 ∧ rr 2 x = ss x * pp x
  have l := lap_product (cut_rad hm hs n) (Ya k j) (Tk k) hx
  simp only [← Yv_eq] at l
  unfold trial
  --> ⊢ (… * ((cut (ss x)) (Fr 3 n) * Yv (pp x) (qq x) k j) - lap (fun x => (cut (ss x)) (Fr 3 n) * Yv (pp x) (qq x) k j) x) / (na k j * ns n) = …
  simp only [l, sum_range_succ, sum_range_zero, Am_eq h, Rm_eq, radial hm hs s0 z n _ fun _ => rfl, angular p0.ne', Kv, pot, om, jac_eq, e]
  generalize smax = S at hs
  --> S : ℝ;  hs : 0 < S  ⊢ (long)
  field_simp; ring

lemma orthonormal : ∃ C, 0 < C ∧ ∀ a b : ℕ × ℕ × ℕ,
    HasInt (fun x => om x * (ang x a.1 a.2.1 * rad x a.2.2 * (ang x b.1 b.2.1 * rad x b.2.2))) (if a = b then C else 0) := by
  have h0 := wr.h_pos 0 0
  --> h0 : 0 < wr.h 0 0
  refine ⟨π ^ 3 / 2 * m * smax ^ 2 * wr.h 0 0, by positivity, ?_⟩
  --> ⊢ ∀ (a b : ℕ × ℕ × ℕ), HasInt … (if a = b then π ^ 3 / 2 * ↑m * smax ^ 2 * wr.h 0 0 else 0)
  rintro ⟨k, j, n⟩ ⟨k', j', n'⟩
  --> k j n k' j' n' : ℕ
  --> ⊢ HasInt (fun x => om x * (ang x (k, j, n).1 (k, j, n).2.1 * rad x (k, j, n).2.2 * (ang x (k', j', n').1 (k', j', n').2.1 * rad x (k', j', n').2.2))) (if (k, j, n) = (k', j', n') then … else 0)
  obtain ⟨i, v⟩ := cut_int hm hs (Fr 0 n * Fr 0 n')
  --> i : IntegrableOn (fun s => s * (cut s) (Fr 0 n * Fr 0 n')) (Set.Ioi 0) volume
  --> v : ∫ (s : ℝ) in Set.Ioi 0, s * (cut s) (Fr 0 n * Fr 0 n') = ↑m * smax ^ 2 * wr.L (Fr 0 n * Fr 0 n')
  refine ((separate (measurable_id'.fun_mul (cut_meas _)) i (Ya k j * Ya k' j').continuous (Tk k * Tk k').continuous).mul
    (1 / (4 * (na k j * na k' j') * (nr n * nr n')))).congr (fun x => ?_) ?_
  --> x : Cf
  --> ⊢ 1 / (4 * (na k j * na k' j') * (nr n * nr n')) * (ss x * (cut (ss x)) (Fr 0 n * Fr 0 n') * (eval (pp x) (Ya k j * Ya k' j') * eval (qq x) (Tk k * Tk k')) / jac x) = …
  · simp only [ang, rad, Yv_eq, cut_eq, om, eval_mul]; split_ifs <;> ring
  --> ⊢ 1 / (4 * (na k j * na k' j') * (nr n * nr n')) * (2 * π * ((∫ (s : ℝ) in Set.Ioi 0, s * (cut s) (Fr 0 n * Fr 0 n')) * ((∫ (t : ℝ) in 0..π / 2, eval (cos t) (Ya k j * Ya k' j')) * ∫ (t : ℝ) in -π..π, eval (cos t) (Tk k * Tk k')))) = if (k, j, n) = (k', j', n') then … else 0
  have a : wr.L (Fr 0 n * Fr 0 n') = _ := (congrArg _ (by unfold Fr; ring)).trans (wr.gram 0 n n')
  --> a : wr.L (Fr 0 n * Fr 0 n') = if n = n' then wr.h n' 0 else 0
  rw [v, ← wA_eq, a]; simp only [eval_mul, Tk_gram, Prod.mk.injEq]
  --> ⊢ … * (2 * π * ((↑m * smax ^ 2 * if n = n' then wr.h n' 0 else 0) * (wA.L (Ya k j * Ya k' j') * if k = k' then 2 * π / if k = 0 then 1 else 2 else 0))) = if k = k' ∧ j = j' ∧ n = n' then … else 0
  by_cases e : k = k'; swap; /-> e : ¬k = k' -/ simp [e]
  --> e : k = k'
  subst e
  --> ⊢ 1 / (4 * (na k j * na k j') * (nr n * nr n')) * (2 * π * (… * (wA.L (Ya k j * Ya k j') * if k = k then 2 * π / if k = 0 then 1 else 2 else 0))) = if k = k ∧ j = j' ∧ n = n' then … else 0
  have b : wA.L (Ya k j * Ya k j') = _ := (congrArg _ (by unfold Ya; ring)).trans (wA.gram (4 * k) j j')
  --> b : wA.L (Ya k j * Ya k j') = if j = j' then wA.h j' (4 * k) else 0
  rw [b]
  --> ⊢ … * (2 * π * (… * ((if j = j' then wA.h j' (4 * k) else 0) * …))) = …
  by_cases e : j = j'; swap; /-> e : ¬j = j' -/ simp [e]
  --> e : j = j'
  by_cases f : n = n'; swap; /-> f : ¬n = n' -/ simp [f]
  --> f : n = n'
  subst e f
  --> b : wA.L (Ya k j * Ya k j) = if j = j then wA.h j (4 * k) else 0
  --> i : IntegrableOn (fun s => s * (cut s) (Fr 0 n * Fr 0 n)) (Set.Ioi 0) volume
  --> v : ∫ (s : ℝ) in Set.Ioi 0, s * (cut s) (Fr 0 n * Fr 0 n) = ↑m * smax ^ 2 * wr.L (Fr 0 n * Fr 0 n)
  --> a : wr.L (Fr 0 n * Fr 0 n) = if n = n then wr.h n 0 else 0
  --> ⊢ 1 / (4 * (na k j * na k j) * (nr n * nr n)) * (2 * π * ((↑m * smax ^ 2 * if n = n then wr.h n 0 else 0) * ((if j = j then wA.h j (4 * k) else 0) * …))) = if k = k ∧ j = j ∧ n = n then … else 0
  have := wr.h_pos n 0; have := wA.h_pos j (4 * k)
  --> this✝ : 0 < wr.h n 0;  this : 0 < wA.h j (4 * k)
  simp only [and_self, if_true, na, nr]
  --> ⊢ 1 / (4 * (√(ha k j) * √(ha k j)) * (√(hr n) * √(hr n))) * (2 * π * (↑m * smax ^ 2 * wr.h n 0 * (wA.h j (4 * k) * (2 * π / if k = 0 then 1 else 2)))) = …
  rw [mul_self_sqrt (ha_pos _ _).le, mul_self_sqrt (hr_pos _).le, ha_eq, hr_eq]
  --> ⊢ 1 / (4 * (wA.h j (4 * k) / (π / 2) / if k = 0 then 1 else 2) * (wr.h n 0 / wr.h 0 0)) * … = …
  split_ifs <;> field_simp <;> ring
end

end DM
end

/-! ## From the numerical facts to the bounds -/
noncomputable section
namespace DM
open Finset
open Numerics (m smax na ns Am Rm half charge repulsion energy eps kappa full small longest reach coefficient limit share total)

def co (c k j n : ℕ) : ℝ := if k < c ∧ j < c ∧ n < Numerics.length k j then coefficient k j n else 0
/-- The trial function. -/
def phi (c : ℕ) (x : Cf) : ℝ := ∑ a ∈ range (full + 1) ×ˢ range (full + 5) ×ˢ range longest,
  co c a.1 a.2.1 a.2.2 / (na a.1 a.2.1 * ns a.2.2) * trial a.1 a.2.1 a.2.2 x
def fc (z c k j n : ℕ) : ℝ := ∑ o ∈ range 4, if o ≤ n then co c k j (n - o) * Rm z 0 (n - o) o else 0
def yc (c t k j n : ℕ) : ℝ := agather (Am t) (fun k j => co c k j n) k j
def rc (z c k j n : ℕ) : ℝ := ∑ t ∈ range 4, ∑ o ∈ range (2 * half t + 4),
  if o ≤ n + half t then yc c t k j (n + half t - o) * Rm z t (n + half t - o) o else 0
def cells (c : ℕ) : Finset (ℕ × ℕ × ℕ) := range (c + 1) ×ˢ range (c + 5) ×ˢ range (longest + 2 * m + 3)
def series (c : ℕ) (f : ℕ → ℕ → ℕ → ℝ) (x : Cf) : ℝ := ∑ a ∈ cells c, f a.1 a.2.1 a.2.2 * (ang x a.1 a.2.1 * rad x a.2.2)
def rowdot (f g : ℕ → ℝ) : ℝ := ∑ n ∈ range (longest + 2 * m + 3), f n * g n
def dot (c : ℕ) (f g : ℕ → ℕ → ℕ → ℝ) : ℝ := ∑ k ∈ range (c + 1), ∑ j ∈ range (c + 5), rowdot (f k j) (g k j)

structure Layout : Prop where
  hm : 0 < m
  hs : 0 < smax
  hr : ∀ k < full + 1, ∀ j < full + 5, reach k j ≤ longest ∧ ∀ dk < 3, ∀ o < 7, Numerics.length (k + 1 - dk) (j + (1 + 2 * dk) - o) ≤ reach k j

lemma half_le {t} (h : t ∈ range 4) : half t ≤ 2 * m := Nat.mul_le_mul_right _ (by have := mem_range.1 h; /-> this : t < 4  ⊢ t - 1 ≤ 2 -/ omega)

namespace Layout
variable (L : Layout)
include L

lemma yc_zero {k j n} (hk : k < full + 1) (hj : j < full + 5) (hn : reach k j ≤ n) (c t) : yc c t k j n = 0 := by
  unfold yc agather
  --> ⊢ (∑ dk ∈ range 3, if dk ≤ k + 1 then ∑ o ∈ range 7, if o ≤ j + (1 + 2 * dk) then (fun k j => co c k j n) (k + 1 - dk) (j + (1 + 2 * dk) - o) * Am t (k + 1 - dk) dk (j + (1 + 2 * dk) - o) o else 0 else 0) = 0
  refine sum_eq_zero fun dk hd => ite_eq_right_iff.2 fun _ => sum_eq_zero fun o ho => ite_eq_right_iff.2 fun _ => ?_
  --> dk : ℕ;  hd : dk ∈ range 3;  x✝¹ : dk ≤ k + 1;  o : ℕ;  ho : o ∈ range 7;  x✝ : o ≤ j + (1 + 2 * dk)
  --> ⊢ (fun k j => co c k j n) (k + 1 - dk) (j + (1 + 2 * dk) - o) * Am t (k + 1 - dk) dk (j + (1 + 2 * dk) - o) o = 0
  have := (L.hr k hk j hj).2 dk (mem_range.1 hd) o (mem_range.1 ho)
  --> this : Numerics.length (k + 1 - dk) (j + (1 + 2 * dk) - o) ≤ reach k j
  simp only [co]; /-> ⊢ (if k + 1 - dk < c ∧ j + (1 + 2 * dk) - o < c ∧ n < Numerics.length (k + 1 - dk) (j + (1 + 2 * dk) - o) then coefficient (k + 1 - dk) (j + (1 + 2 * dk) - o) n else 0) * … = 0 -/ rw [if_neg (by omega), zero_mul]

lemma adm (c) : Adm (phi c) :=
  ⟨(Reg.sum _ _ fun a : ℕ × ℕ × ℕ => trial_reg L.hm L.hs a.1 a.2.1 a.2.2).1, smax, fun x hx => sum_eq_zero fun a _ => by simp [trial, cut_eq, hx.not_ge]⟩

lemma phi_eq {x} (hx : U x) (z c) : phi c x = series full (fc z c) x := by
  simp only [phi, series, cells, sum_product]
  --> ⊢ ∑ x_1 ∈ range (full + 1), ∑ x_2 ∈ range (full + 5), ∑ x_3 ∈ range longest, co c x_1 x_2 x_3 / (na x_1 x_2 * ns x_3) * trial x_1 x_2 x_3 x = ∑ x_1 ∈ range (full + 1), ∑ x_2 ∈ range (full + 5), ∑ x_3 ∈ range (longest + 2 * m + 3), fc z c x_1 x_2 x_3 * (ang x x_1 x_2 * rad x x_3)
  refine sum_congr rfl fun k hk => sum_congr rfl fun j hj => ?_
  --> k : ℕ;  hk : k ∈ range (full + 1);  j : ℕ;  hj : j ∈ range (full + 5)
  --> ⊢ ∑ x_1 ∈ range longest, co c k j x_1 / (na k j * ns x_1) * trial k j x_1 x = ∑ x_1 ∈ range (longest + 2 * m + 3), fc z c k j x_1 * (ang x k j * rad x x_1)
  obtain ⟨a, b⟩ := L.hr k (mem_range.1 hk) j (mem_range.1 hj)
  --> a : reach k j ≤ longest
  --> b : ∀ dk < 3, ∀ o < 7, Numerics.length (k + 1 - dk) (j + (1 + 2 * dk) - o) ≤ reach k j
  have b : Numerics.length k j ≤ _ := b 1 (by omega) 3 (by omega)
  --> b : Numerics.length k j ≤ reach k j
  have := congrArg (ang x k j * ·) (bap_gather (n := longest) (n' := longest + 2 * m + 3) (w := 0) (c := 4) (by omega) (Rm z 0) (co c k j) (rad x)
    fun n hn => if_neg (by omega))
  --> this : ang x k j * ∑ i ∈ range longest, co c k j i * bap 4 0 (Rm z 0) (rad x) i = ang x k j * ∑ t ∈ range (longest + 2 * m + 3), (∑ o ∈ range 4, if o ≤ t + 0 then co c k j (t + 0 - o) * Rm z 0 (t + 0 - o) o else 0) * rad x t
  simp only [mul_sum] at this
  --> this : ∑ i ∈ range longest, ang x k j * (co c k j i * bap 4 0 (Rm z 0) (rad x) i) = ∑ i ∈ range (longest + 2 * m + 3), ang x k j * ((∑ o ∈ range 4, if o ≤ i + 0 then co c k j (i + 0 - o) * Rm z 0 (i + 0 - o) o else 0) * rad x i)
  refine Eq.trans (sum_congr rfl fun n _ => ?_) (this.trans (sum_congr rfl fun n _ => mul_left_comm ..))
  --> n : ℕ;  x✝ : n ∈ range longest
  --> ⊢ co c k j n / (na k j * ns n) * trial k j n x = ang x k j * (co c k j n * bap 4 0 (Rm z 0) (rad x) n)
  linear_combination co c k j n * trial_eq L.hm L.hs hx z k j n

lemma residual_eq {x} (hx : U x) (z : ℕ) {c} (hc : c ≤ full) :
    lap (phi c) x = (pot charge repulsion x - (energy + z)) * phi c x - om x * series c (rc z c) x := by
  let R (t n : ℕ) := bap (2 * half t + 4) (half t) (Rm z t) (rad x) n
  have a : series c (rc z c) x = ∑ b ∈ range 4 ×ˢ range longest, (∑ k ∈ range (c + 1), ∑ j ∈ range (c + 5), yc c b.1 k j b.2 * ang x k j) * R b.1 b.2 := by
    simp only [sum_mul]
    --> ⊢ series c (rc z c) x = ∑ x_1 ∈ range 4 ×ˢ range longest, ∑ x_2 ∈ range (c + 1), ∑ i ∈ range (c + 5), yc c x_1.1 x_2 i x_1.2 * ang x x_2 i * R x_1.1 x_1.2
    rw [series, cells, sum_product, sum_comm (s := _ ×ˢ _)]
    --> ⊢ ∑ x_1 ∈ range (c + 1), ∑ y ∈ range (c + 5) ×ˢ range (longest + 2 * m + 3), rc z c (x_1, y).1 (x_1, y).2.1 (x_1, y).2.2 * (ang x (x_1, y).1 (x_1, y).2.1 * rad x (x_1, y).2.2) = ∑ y ∈ range (c + 1), ∑ x_1 ∈ range 4 ×ˢ range longest, ∑ i ∈ range (c + 5), yc c x_1.1 y i x_1.2 * ang x y i * R x_1.1 x_1.2
    refine sum_congr rfl fun k hk => ?_
    --> k : ℕ;  hk : k ∈ range (c + 1)
    --> ⊢ ∑ y ∈ …, rc z c (k, y).1 (k, y).2.1 (k, y).2.2 * (ang x (k, y).1 (k, y).2.1 * rad x (k, y).2.2) = ∑ x_1 ∈ range 4 ×ˢ range longest, ∑ i ∈ range (c + 5), yc c x_1.1 k i x_1.2 * ang x k i * R x_1.1 x_1.2
    rw [sum_product, sum_comm (s := _ ×ˢ _)]
    --> ⊢ ∑ x_1 ∈ range (c + 5), ∑ y ∈ range (longest + 2 * m + 3), rc z c (k, x_1, y).1 (k, x_1, y).2.1 (k, x_1, y).2.2 * (ang x (k, x_1, y).1 (k, x_1, y).2.1 * rad x (k, x_1, y).2.2) = ∑ y ∈ range (c + 5), ∑ x_1 ∈ range 4 ×ˢ range longest, yc c x_1.1 k y x_1.2 * ang x k y * R x_1.1 x_1.2
    refine sum_congr rfl fun j hj => ?_
    --> j : ℕ;  hj : j ∈ range (c + 5)
    --> ⊢ ∑ y ∈ range (longest + 2 * m + 3), rc z c (k, j, y).1 (k, j, y).2.1 (k, j, y).2.2 * (ang x (k, j, y).1 (k, j, y).2.1 * rad x (k, j, y).2.2) = ∑ x_1 ∈ range 4 ×ˢ range longest, yc c x_1.1 k j x_1.2 * ang x k j * R x_1.1 x_1.2
    have hk : k < full + 1 := by have := mem_range.1 hk; /-> this : k < c + 1 -/ omega
    have hj : j < full + 5 := by have := mem_range.1 hj; /-> this : j < c + 5 -/ omega
    simp only [rc, sum_mul (s := range 4)]
    --> ⊢ ∑ x_1 ∈ range (longest + 2 * m + 3), ∑ i ∈ range 4, (∑ x ∈ range (2 * half i + 4), if x ≤ x_1 + half i then yc c i k j (x_1 + half i - x) * Rm z i (x_1 + half i - x) x else 0) * (ang x k j * rad x x_1) = …
    rw [sum_product, sum_comm]
    --> ⊢ ∑ y ∈ range 4, ∑ x_1 ∈ range (longest + 2 * m + 3), (∑ x ∈ range (2 * half y + 4), if x ≤ x_1 + half y then yc c y k j (x_1 + half y - x) * Rm z y (x_1 + half y - x) x else 0) * (ang x k j * rad x x_1) = ∑ x_1 ∈ range 4, ∑ y ∈ range longest, yc c (x_1, y).1 k j (x_1, y).2 * ang x k j * R (x_1, y).1 (x_1, y).2
    refine sum_congr rfl fun t ht => ?_
    --> t : ℕ;  ht : t ∈ range 4
    --> ⊢ ∑ x_1 ∈ range (longest + 2 * m + 3), (∑ x ∈ range (2 * half t + 4), if x ≤ x_1 + half t then yc c t k j (x_1 + half t - x) * Rm z t (x_1 + half t - x) x else 0) * (ang x k j * rad x x_1) = ∑ y ∈ range longest, yc c (t, y).1 k j (t, y).2 * ang x k j * R (t, y).1 (t, y).2
    have := congrArg (ang x k j * ·) (bap_gather (n := longest) (n' := longest + 2 * m + 3) (w := half t) (c := 2 * half t + 4) (by have := half_le ht; /-> this : half t ≤ 2 * m  ⊢ longest + (2 * half t + 4) ≤ longest + 2 * m + 3 + half t + 1 -/ omega)
      (Rm z t) (yc c t k j) (rad x) fun n hn => L.yc_zero hk hj ((L.hr k hk j hj).1.trans hn) _ _)
    --> this : ang x k j * ∑ i ∈ range longest, yc c t k j i * bap (2 * half t + 4) (half t) (Rm z t) (rad x) i = ang x k j * ∑ t_1 ∈ range (longest + 2 * m + 3), (∑ o ∈ range (2 * half t + 4), if o ≤ t_1 + half t then yc c t k j (t_1 + half t - o) * Rm z t (t_1 + half t - o) o else 0) * rad x t_1
    simp only [mul_sum] at this
    --> this : ∑ i ∈ range longest, ang x k j * (yc c t k j i * …) = ∑ i ∈ range (longest + 2 * m + 3), ang x k j * ((∑ o ∈ range (2 * half t + 4), if o ≤ i + half t then yc c t k j (i + half t - o) * Rm z t (i + half t - o) o else 0) * rad x i)
    exact Eq.trans (sum_congr rfl fun n _ => mul_left_comm ..) (this.symm.trans (sum_congr rfl fun n _ => by ring))
  have b (t n) := (aap_gather c (Am t) (fun k j => co c k j n) (ang x) fun k j h => if_neg (by omega)).symm
  --> b : ∀ (t n : ℕ), ∑ k ∈ range (c + 1), ∑ j ∈ range (c + 5), agather (Am t) (fun k j => co c k j n) k j * ang x k j = ∑ k ∈ range c, ∑ j ∈ range c, co c k j n * aap (Am t) (ang x) k j
  simp only [yc, b, sum_mul] at a
  --> a : series c (rc z c) x = ∑ x_1 ∈ range 4 ×ˢ range longest, ∑ x_2 ∈ range c, ∑ i ∈ range c, co c x_2 i x_1.2 * aap (Am x_1.1) (ang x) x_2 i * R x_1.1 x_1.2
  have d : series c (rc z c) x = ∑ a ∈ range (full + 1) ×ˢ range (full + 5) ×ˢ range longest,
      co c a.1 a.2.1 a.2.2 * ∑ t ∈ range 4, aap (Am t) (ang x) a.1 a.2.1 * R t a.2.2 := by
    rw [← sum_subset (s₁ := range c ×ˢ range c ×ˢ range longest) (fun a => by simp only [mem_product, mem_range]; omega) fun a h k => by
      --> a : ℕ × ℕ × ℕ;  h : a ∈ range (full + 1) ×ˢ range (full + 5) ×ˢ range longest
      --> k : a ∉ range c ×ˢ range c ×ˢ range longest
      --> ⊢ co c a.1 a.2.1 a.2.2 * ∑ t ∈ range 4, aap (Am t) (ang x) a.1 a.2.1 * R t a.2.2 = 0
      simp only [mem_product, mem_range] at h k; /-> h : a.1 < full + 1 ∧ a.2.1 < full + 5 ∧ a.2.2 < longest;  k : ¬(a.1 < c ∧ a.2.1 < c ∧ a.2.2 < longest) -/ rw [co, if_neg (by omega), zero_mul]]
    --> ⊢ series c (rc z c) x = ∑ x_1 ∈ range c ×ˢ range c ×ˢ range longest, co c x_1.1 x_1.2.1 x_1.2.2 * ∑ t ∈ range 4, aap (Am t) (ang x) x_1.1 x_1.2.1 * R t x_1.2.2
    rw [a, sum_comm, sum_product]
    --> ⊢ ∑ y ∈ range c, ∑ x_1 ∈ range 4 ×ˢ range longest, ∑ i ∈ range c, co c y i x_1.2 * aap (Am x_1.1) (ang x) y i * R x_1.1 x_1.2 = ∑ x_1 ∈ range c, ∑ y ∈ range c ×ˢ range longest, co c (x_1, y).1 (x_1, y).2.1 (x_1, y).2.2 * ∑ t ∈ range 4, aap (Am t) (ang x) (x_1, y).1 (x_1, y).2.1 * R t (x_1, y).2.2
    refine sum_congr rfl fun k _ => ?_
    --> k : ℕ;  x✝ : k ∈ range c
    --> ⊢ ∑ x_1 ∈ range 4 ×ˢ range longest, ∑ i ∈ range c, co c k i x_1.2 * aap (Am x_1.1) (ang x) k i * R x_1.1 x_1.2 = ∑ y ∈ range c ×ˢ range longest, co c (k, y).1 (k, y).2.1 (k, y).2.2 * ∑ t ∈ range 4, aap (Am t) (ang x) (k, y).1 (k, y).2.1 * R t (k, y).2.2
    rw [sum_comm, sum_product]
    --> ⊢ ∑ y ∈ range c, ∑ x_1 ∈ range 4 ×ˢ range longest, co c k y x_1.2 * aap (Am x_1.1) (ang x) k y * R x_1.1 x_1.2 = ∑ x_1 ∈ range c, ∑ y ∈ range longest, co c (k, x_1, y).1 (k, x_1, y).2.1 (k, x_1, y).2.2 * ∑ t ∈ range 4, aap (Am t) (ang x) (k, x_1, y).1 (k, x_1, y).2.1 * R t (k, x_1, y).2.2
    refine sum_congr rfl fun j _ => ?_
    --> j : ℕ;  x✝ : j ∈ range c
    --> ⊢ ∑ x_1 ∈ range 4 ×ˢ range longest, co c k j x_1.2 * aap (Am x_1.1) (ang x) k j * R x_1.1 x_1.2 = ∑ y ∈ range longest, co c (k, j, y).1 (k, j, y).2.1 (k, j, y).2.2 * ∑ t ∈ range 4, aap (Am t) (ang x) (k, j, y).1 (k, j, y).2.1 * R t (k, j, y).2.2
    rw [sum_product_right]; /-> ⊢ ∑ y ∈ range longest, ∑ x_1 ∈ range 4, co c k j (x_1, y).2 * aap (Am (x_1, y).1) (ang x) k j * R (x_1, y).1 (x_1, y).2 = … -/ simp only [mul_sum, mul_assoc]
  refine ((Reg.sum _ _ fun a : ℕ × ℕ × ℕ => trial_reg L.hm L.hs a.1 a.2.1 a.2.2).2 x hx).trans ?_
  --> ⊢ ∑ i ∈ range (full + 1) ×ˢ range (full + 5) ×ˢ range longest, co c i.1 i.2.1 i.2.2 / (na i.1 i.2.1 * ns i.2.2) * lap (trial i.1 i.2.1 i.2.2) x = …
  rw [d, phi, mul_sum, mul_sum, ← sum_sub_distrib]
  --> ⊢ … = ∑ x_1 ∈ range (full + 1) ×ˢ range (full + 5) ×ˢ range longest, (… * (co c x_1.1 x_1.2.1 x_1.2.2 / (na x_1.1 x_1.2.1 * ns x_1.2.2) * trial x_1.1 x_1.2.1 x_1.2.2 x) - om x * (co c x_1.1 x_1.2.1 x_1.2.2 * ∑ t ∈ range 4, aap (Am t) (ang x) x_1.1 x_1.2.1 * R t x_1.2.2))
  refine sum_congr rfl fun ⟨k, j, n⟩ _ => ?_
  --> x✝¹ : ℕ × ℕ × ℕ;  k j n : ℕ;  x✝ : (k, j, n) ∈ range (full + 1) ×ˢ range (full + 5) ×ˢ range longest
  --> ⊢ (long)
  by_cases h : 0 < Numerics.length k j
  --> h : 0 < Numerics.length k j  ⊢ (long)
  · linear_combination -co c k j n * trial_lap L.hm L.hs hx h z n
  --> h : ¬0 < Numerics.length k j  ⊢ (long)
  · simp only [show co c k j n = 0 from if_neg (by omega)]; /-> ⊢ 0 / (na k j * ns n) * lap (trial k j n) x = … * (0 / (na k j * ns n) * trial k j n x) - om x * (0 * ∑ x_1 ∈ range 4, aap (Am x_1) (ang x) k j * R x_1 n) -/ ring

lemma parseval : ∃ C, 0 < C ∧ ∀ c ≤ full, ∀ f g, HasInt (fun x => om x * (series full f x * series c g x)) (C * dot c f g) := by
  obtain ⟨C, C0, h⟩ := orthonormal L.hm L.hs
  --> C : ℝ;  C0 : 0 < C
  --> h : ∀ (a b : ℕ × ℕ × ℕ), HasInt (fun x => om x * (ang x a.1 a.2.1 * rad x a.2.2 * (ang x b.1 b.2.1 * rad x b.2.2))) (if a = b then C else 0)
  refine ⟨C, C0, fun c hc f g => (HasInt.sum (cells c) fun b => HasInt.sum (cells full) fun a => (h a b).mul (f a.1 a.2.1 a.2.2 * g b.1 b.2.1 b.2.2)).congr (fun x => ?_) ?_⟩
  --> c : ℕ;  hc : c ≤ full;  f g : ℕ → ℕ → ℕ → ℝ;  x : Cf
  --> ⊢ ∑ i ∈ cells c, ∑ i_1 ∈ cells full, f i_1.1 i_1.2.1 i_1.2.2 * g i.1 i.2.1 i.2.2 * (om x * (ang x i_1.1 i_1.2.1 * rad x i_1.2.2 * (ang x i.1 i.2.1 * rad x i.2.2))) = …
  · rw [series, series, sum_mul_sum, sum_comm, mul_sum]
    --> ⊢ ∑ y ∈ cells full, ∑ x_1 ∈ cells c, f y.1 y.2.1 y.2.2 * g x_1.1 x_1.2.1 x_1.2.2 * (om x * (ang x y.1 y.2.1 * rad x y.2.2 * (ang x x_1.1 x_1.2.1 * rad x x_1.2.2))) = ∑ i ∈ cells full, om x * ∑ j ∈ cells c, f i.1 i.2.1 i.2.2 * (ang x i.1 i.2.1 * rad x i.2.2) * (g j.1 j.2.1 j.2.2 * (ang x j.1 j.2.1 * rad x j.2.2))
    exact sum_congr rfl fun a _ => by rw [mul_sum]; /-> a : ℕ × ℕ × ℕ;  x✝ : a ∈ cells full  ⊢ ∑ x_1 ∈ cells c, f a.1 a.2.1 a.2.2 * g x_1.1 x_1.2.1 x_1.2.2 * (om x * (ang x a.1 a.2.1 * rad x a.2.2 * …)) = ∑ i ∈ cells c, om x * (f a.1 a.2.1 a.2.2 * (ang x a.1 a.2.1 * rad x a.2.2) * (g i.1 i.2.1 i.2.2 * (ang x i.1 i.2.1 * rad x i.2.2))) -/ exact sum_congr rfl fun b _ => by ring
  --> c : ℕ;  hc : c ≤ full;  f g : ℕ → ℕ → ℕ → ℝ
  --> ⊢ (∑ i ∈ cells c, ∑ i_1 ∈ cells full, f i_1.1 i_1.2.1 i_1.2.2 * g i.1 i.2.1 i.2.2 * if i_1 = i then C else 0) = C * dot c f g
  · trans C * ∑ b ∈ cells c, f b.1 b.2.1 b.2.2 * g b.1 b.2.1 b.2.2
    --> ⊢ … = C * ∑ b ∈ cells c, f b.1 b.2.1 b.2.2 * g b.1 b.2.1 b.2.2
    · rw [mul_sum]
      --> ⊢ … = ∑ i ∈ cells c, C * (f i.1 i.2.1 i.2.2 * g i.1 i.2.1 i.2.2)
      refine sum_congr rfl fun b hb => ?_
      --> b : ℕ × ℕ × ℕ;  hb : b ∈ cells c
      --> ⊢ (∑ i ∈ cells full, f i.1 i.2.1 i.2.2 * g b.1 b.2.1 b.2.2 * if i = b then C else 0) = C * (f b.1 b.2.1 b.2.2 * g b.1 b.2.1 b.2.2)
      have : b ∈ cells full := by simp only [cells, mem_product, mem_range] at hb ⊢; /-> hb : b.1 < c + 1 ∧ b.2.1 < c + 5 ∧ b.2.2 < longest + 2 * m + 3  ⊢ b.1 < full + 1 ∧ b.2.1 < full + 5 ∧ b.2.2 < longest + 2 * m + 3 -/ omega
      simp only [mul_ite, mul_zero, sum_ite_eq', this, if_true]; /-> ⊢ f b.1 b.2.1 b.2.2 * g b.1 b.2.1 b.2.2 * C = C * (f b.1 b.2.1 b.2.2 * g b.1 b.2.1 b.2.2) -/ ring
    --> ⊢ C * ∑ b ∈ cells c, f b.1 b.2.1 b.2.2 * g b.1 b.2.1 b.2.2 = C * dot c f g
    · simp only [cells, sum_product, dot, rowdot]

lemma share_eq {k j} (hk : k < full + 1) (hj : j < full + 5) (z c1 c2 most) : share z c1 c2 k j most =
    if rowdot (rc z c2 k j) (rc z c2 k j) ≤ most ∧ -limit ≤ rowdot (fc z c1 k j) (rc z c2 k j) then rowdot (fc z c1 k j) (rc z c2 k j)
    else ((c2 + 1) * (c2 + 5) : ℕ) * limit := by
  unfold share
  extract_lets size x a y r f value
  --> size : ℕ;  x : ℕ → ℕ → ℕ → ℝ;  a : ℕ → ℕ → ℕ → ℕ → ℝ;  y : ℕ → ℕ → ℝ;  r f : ℕ → ℝ;  value : ℝ
  --> ⊢ (if ∑ n ∈ range (size + 2 * m + 3), r n * r n ≤ most ∧ -limit ≤ value then value else ↑((c2 + 1) * (c2 + 5)) * limit) = …
  have hy (t n) : y t n = yc c2 t k j n := by
    simp only [y, Numerics.trim, add_sub_cancel_right, yc, agather]
    --> ⊢ ∑ dk ∈ range 3, ∑ o ∈ range 7, x n dk o * a (Numerics.level k j n) t dk o = ∑ x ∈ range 3, if x ≤ k + 1 then ∑ x_1 ∈ range 7, if x_1 ≤ j + (1 + 2 * x) then co c2 (k + 1 - x) (j + (1 + 2 * x) - x_1) n * Am t (k + 1 - x) x (j + (1 + 2 * x) - x_1) x_1 else 0 else 0
    refine sum_congr rfl fun dk _ => ?_
    --> dk : ℕ;  x✝ : dk ∈ range 3
    --> ⊢ … = if dk ≤ k + 1 then ∑ x ∈ range 7, if x ≤ j + (1 + 2 * dk) then co c2 (k + 1 - dk) (j + (1 + 2 * dk) - x) n * Am t (k + 1 - dk) dk (j + (1 + 2 * dk) - x) x else 0 else 0
    split_ifs with h
    --> h : dk ≤ k + 1
    --> ⊢ ∑ o ∈ range 7, x n dk o * a (Numerics.level k j n) t dk o = ∑ x ∈ range 7, if x ≤ j + (1 + 2 * dk) then co c2 (k + 1 - dk) (j + (1 + 2 * dk) - x) n * Am t (k + 1 - dk) dk (j + (1 + 2 * dk) - x) x else 0
    · refine sum_congr rfl fun o _ => ?_
      --> o : ℕ;  x✝ : o ∈ range 7
      --> ⊢ … = if o ≤ j + (1 + 2 * dk) then co c2 (k + 1 - dk) (j + (1 + 2 * dk) - o) n * Am t (k + 1 - dk) dk (j + (1 + 2 * dk) - o) o else 0
      simp only [x, a, co, Numerics.trim, add_sub_cancel_right]; split_ifs <;> first | rfl | omega | simp
    --> h : ¬dk ≤ k + 1  ⊢ ∑ o ∈ range 7, x n dk o * a (Numerics.level k j n) t dk o = 0
    · exact sum_eq_zero fun o _ => by simp [a, h]
  have hr (n) : r n = rc z c2 k j n := sum_congr rfl fun t _ => sum_congr rfl fun o _ => by
    --> n t : ℕ;  x✝¹ : t ∈ range 4;  o : ℕ;  x✝ : o ∈ range (2 * half t + 4)
    --> ⊢ (if o ≤ n + half t ∧ n + half t - o < size then y t (n + half t - o) * Numerics.Rshort (Numerics.level k j n) z t (n + half t - o) o else 0) = if o ≤ n + half t then yc c2 t k j (n + half t - o) * Rm z t (n + half t - o) o else 0
    rw [hy, Numerics.Rshort, Numerics.trim, add_sub_cancel_right]; /-> ⊢ (if … then … else 0) = if o ≤ n + half t then yc c2 t k j (n + half t - o) * Rm z t (n + half t - o) o else 0 -/ split_ifs <;> first | omega | rw [L.yc_zero hk hj (by omega), zero_mul] | rfl
  have hf (n) : f n = fc z c1 k j n := sum_congr rfl fun o _ => by rw [co]; /-> n o : ℕ;  x✝ : o ∈ range 4  ⊢ (if o ≤ n ∧ k < c1 ∧ j < c1 ∧ n - o < Numerics.length k j then coefficient k j (n - o) * Rm z 0 (n - o) o else 0) = if o ≤ n then (if k < c1 ∧ j < c1 ∧ n - o < Numerics.length k j then coefficient k j (n - o) else 0) * Rm z 0 (n - o) o else 0 -/ split_ifs <;> first | omega | simp
  have cut (g : ℕ → ℝ) : ∑ n ∈ range (size + 2 * m + 3), g n * rc z c2 k j n = rowdot g (rc z c2 k j) :=
    sum_subset (range_mono (by have := (L.hr k hk j hj).1; omega)) fun n _ hn => mul_eq_zero_of_right _ <| sum_eq_zero fun t ht => sum_eq_zero fun o ho => by
      --> g : ℕ → ℝ;  n : ℕ;  x✝ : n ∈ range (longest + 2 * m + 3);  hn : n ∉ range (size + 2 * m + 3);  t : ℕ
      --> ht : t ∈ range 4;  o : ℕ;  ho : o ∈ range (2 * half t + 4)
      --> ⊢ (if o ≤ n + half t then yc c2 t k j (n + half t - o) * Rm z t (n + half t - o) o else 0) = 0
      have := half_le ht; rw [mem_range] at hn ho
      --> hn : ¬n < size + 2 * m + 3;  ho : o < 2 * half t + 4;  this : half t ≤ 2 * m
      rw [L.yc_zero hk hj (by omega), zero_mul, ite_self]
  simp only [value, hr, hf, cut]

/-- If the total is small, then no row has failed its test. -/
lemma total_eq (l0 : 0 < limit) {z c1 c2 slack} (hc : c2 ≤ full) (h : total z c1 c2 slack < limit) :
    dot c2 (fc z c1) (rc z c2) = total z c1 c2 slack ∧
      dot c2 (rc z c2) (rc z c2) ≤ ∑ k ∈ range (c2 + 1), ∑ j ∈ range (c2 + 5), (Numerics.bound k j + slack) := by
  have e {k j} (hk : k ∈ range (c2 + 1)) (hj : j ∈ range (c2 + 5)) :=
    L.share_eq (k := k) (j := j) (by have := mem_range.1 hk; omega) (by have := mem_range.1 hj; omega) z c1 c2 (Numerics.bound k j + slack)
  --> e : ∀ {k j : ℕ}, k ∈ range (c2 + 1) → j ∈ range (c2 + 5) → share z c1 c2 k j (Numerics.bound k j + slack) = if rowdot (rc z c2 k j) (rc z c2 k j) ≤ Numerics.bound k j + slack ∧ -limit ≤ rowdot (fc z c1 k j) (rc z c2 k j) then rowdot (fc z c1 k j) (rc z c2 k j) else ↑((c2 + 1) * (c2 + 5)) * limit
  have ok {k j} (hk : k ∈ range (c2 + 1)) (hj : j ∈ range (c2 + 5)) :
      rowdot (rc z c2 k j) (rc z c2 k j) ≤ Numerics.bound k j + slack ∧ -limit ≤ rowdot (fc z c1 k j) (rc z c2 k j) := by
    by_contra no
    --> no : ¬(rowdot (rc z c2 k j) (rc z c2 k j) ≤ Numerics.bound k j + slack ∧ -limit ≤ rowdot (fc z c1 k j) (rc z c2 k j))
    --> ⊢ False
    have := single_le_sum (s := range (c2 + 1) ×ˢ range (c2 + 5)) (f := fun a => share z c1 c2 a.1 a.2 (Numerics.bound a.1 a.2 + slack) + limit)
      (fun a ha => by rw [e (mem_product.1 ha).1 (mem_product.1 ha).2]; split_ifs with h; linarith [h.2]; positivity) (mk_mem_product hk hj)
    --> this : share z c1 c2 (k, j).1 (k, j).2 (Numerics.bound (k, j).1 (k, j).2 + slack) + limit ≤ ∑ x ∈ range (c2 + 1) ×ˢ range (c2 + 5), (share z c1 c2 x.1 x.2 (Numerics.bound x.1 x.2 + slack) + limit)
    simp only [sum_add_distrib, sum_const, card_product, card_range, nsmul_eq_mul] at this
    --> this : share z c1 c2 k j (Numerics.bound k j + slack) + limit ≤ ∑ x ∈ range (c2 + 1) ×ˢ range (c2 + 5), … + ↑((c2 + 1) * (c2 + 5)) * limit
    rw [e hk hj, if_neg no, sum_product] at this
    --> this : ↑((c2 + 1) * (c2 + 5)) * limit + limit ≤ ∑ x ∈ range (c2 + 1), ∑ y ∈ range (c2 + 5), share z c1 c2 (x, y).1 (x, y).2 (Numerics.bound (x, y).1 (x, y).2 + slack) + ↑((c2 + 1) * (c2 + 5)) * limit
    simp only [total] at h; /-> h : ∑ x ∈ range (c2 + 1), ∑ x_1 ∈ range (c2 + 5), share z c1 c2 x x_1 (Numerics.bound x x_1 + slack) < limit -/ linarith
  exact ⟨sum_congr rfl fun k hk => sum_congr rfl fun j hj => ((e hk hj).trans (if_pos (ok hk hj))).symm, sum_le_sum fun k hk => sum_le_sum fun j hj => (ok hk hj).1⟩
end Layout

/-- Both bounds, for the Hamiltonian whose repulsion is multiplied by `repulsion`. -/
theorem bounds (F : Facts) : (∀ ψ, Test ψ → 0 ≤ Q (fun x => pot charge repulsion x - (energy - eps)) ψ) ∧
    ¬∀ ψ, Test ψ → 0 ≤ Q (fun x => pot charge repulsion x - (energy + eps)) ψ := by
  obtain ⟨c1, c2, ⟨z0, -, th0, th1, hl⟩, ⟨hm, hs, l0, sf⟩, hr, ⟨t0, t1, t2, t3, t4⟩, ⟨e0, k0, k1, hE⟩, ⟨lo, up⟩, -⟩ := F
  --> c1 : 0 < Numerics.pieces ∧ ∀ i < Numerics.degx + 1, ∀ j < Numerics.degp + 1, ∀ k < Numerics.degp / 2 + 1, Numerics.Bslack i j (2 * k + 1) = 0
  --> c2 : ∀ b < Numerics.pieces, ∀ l < Numerics.degx + 1, ∀ b2 < Numerics.pieces, ∀ l2 < Numerics.degp + 1, ∀ b3 < Numerics.pieces, ∀ l3 < Numerics.degp / 2 + 1, 0 ≤ ∑ k ∈ range (Numerics.degp / 2 + 1), Numerics.Bp b l b2 l2 k * Numerics.Bm 2 b3 l3 k
  --> z0 : 0 < charge;  th0 : 0 ≤ Numerics.theta;  th1 : Numerics.theta ≤ 1
  --> hl : (1 - Numerics.theta) * Numerics.critical * charge ≤ repulsion;  hm : 0 < m;  hs : 0 < smax
  --> l0 : 0 < limit;  sf : small ≤ full
  --> hr : ∀ k < full + 1, ∀ j < full + 5, reach k j ≤ longest ∧ ∀ dk < 3, ∀ o < 7, Numerics.length (k + 1 - dk) (j + (1 + 2 * dk) - o) ≤ reach k j
  --> t0 : Numerics.mean < limit;  t1 : Numerics.cross0 < limit;  t2 : Numerics.cross1 < limit
  --> t3 : Numerics.own0 < limit;  t4 : Numerics.own1 < limit;  e0 : 0 < eps;  k0 : 0 < kappa
  --> k1 : kappa < 1;  hE : energy + eps ≤ -(2 + 2 / 9 * Numerics.theta) * charge ^ 2 / kappa
  --> lo : Numerics.residual / ((1 - kappa) / 8) - Numerics.mean ≤ eps / 2 * Numerics.norm
  --> up : Numerics.mean < eps * Numerics.norm
  have L : Layout := ⟨hm, hs, hr⟩
  obtain ⟨C, C0, P⟩ := L.parseval
  --> C : ℝ;  C0 : 0 < C
  --> P : ∀ c ≤ full, ∀ (f g : ℕ → ℕ → ℕ → ℝ), HasInt (fun x => om x * (series full f x * series c g x)) (C * dot c f g)
  have A {z c1 c2 slack} (hc : c2 ≤ full) (h : total z c1 c2 slack < limit) :
      HasInt (fun x => om x * (phi c1 x * series c2 (rc z c2) x)) (C * total z c1 c2 slack) :=
    (P c2 hc (fc z c1) (rc z c2)).ae (ae_U.mono fun x hx => by rw [L.phi_eq hx z]) (by rw [(L.total_eq l0 hc h).1])
  rw [Numerics.mean] at t0 lo up; rw [Numerics.norm] at lo up
  --> t0 : total 0 full full 0 < limit
  --> lo : … - total 0 full full 0 ≤ eps / 2 * (2 * (Numerics.cross0 - Numerics.cross1) - (Numerics.own0 - Numerics.own1))
  --> up : total 0 full full 0 < eps * (2 * (Numerics.cross0 - Numerics.cross1) - (Numerics.own0 - Numerics.own1))
  rw [Numerics.cross0] at t1 lo up; rw [Numerics.cross1] at t2 lo up; rw [Numerics.own0] at t3 lo up; rw [Numerics.own1] at t4 lo up
  --> t1 : total 0 full small limit < limit;  t2 : total 1 full small limit < limit
  --> t3 : total 0 small small limit < limit;  t4 : total 1 small small limit < limit
  --> lo : … ≤ eps / 2 * (2 * (total 0 full small limit - total 1 full small limit) - (total 0 small small limit - total 1 small small limit))
  --> up : total 0 full full 0 < eps * (2 * (total 0 full small limit - total 1 full small limit) - (total 0 small small limit - total 1 small small limit))
  have N : HasInt (fun x => phi full x ^ 2) _ := hasInt (by simpa only [one_mul] using (L.adm full).int2 (bd_jac.mul (.const 1)))
  --> N : HasInt (fun x => phi full x ^ 2) (∫ (x : Cf), phi full x ^ 2)
  have n := ((((N.add ((A sf t1).mul (-2))).add ((A sf t2).mul 2)).add (A sf t3)).add ((A sf t4).mul (-1))).ae_nonneg <| ae_U.mono fun x hx => by
    --> x : Cf;  hx : U x
    --> ⊢ 0 ≤ phi full x ^ 2 + -2 * (om x * (phi full x * series small (rc 0 small) x)) + 2 * (om x * (phi full x * series small (rc 1 small) x)) + om x * (phi small x * series small (rc 0 small) x) + -1 * (om x * (phi small x * series small (rc 1 small) x))
    have := (L.residual_eq hx 0 sf).symm.trans (L.residual_eq hx 1 sf)
    --> this : (pot charge repulsion x - (energy + ↑0)) * phi small x - om x * series small (rc 0 small) x = (pot charge repulsion x - (energy + ↑1)) * phi small x - om x * series small (rc 1 small) x
    simp only [Nat.cast_zero, Nat.cast_one] at this
    --> this : (pot charge repulsion x - (energy + 0)) * phi small x - om x * series small (rc 0 small) x = (pot charge repulsion x - (energy + 1)) * phi small x - om x * series small (rc 1 small) x
    linear_combination sq_nonneg (phi full x - phi small x) + (phi small x - 2 * phi full x) * this
  --> n : 0 ≤ (∫ (x : Cf), phi full x ^ 2) + -2 * (C * total 0 full small limit) + 2 * (C * total 1 full small limit) + C * total 0 small small limit + -1 * (C * total 1 small small limit)
  have S : dot full (rc 0 full) (rc 0 full) ≤ Numerics.residual := by simpa only [add_zero, Numerics.residual] using (L.total_eq l0 le_rfl t0).2
  have d0 : 0 < (1 - kappa) / 8 := by linarith
  refine temple (L.adm full) e0 d0 (Certificate.gap ⟨c1, c2⟩ z0 k0 k1 th0 th1 hl hE) (fun x hx => by simpa only [Nat.cast_zero, add_zero] using L.residual_eq hx 0 le_rfl)
    (A le_rfl t0) (P full le_rfl _ _) N ?_ ?_
  --> ⊢ C * dot full (rc 0 full) (rc 0 full) / ((1 - kappa) / 8) - C * total 0 full full 0 ≤ eps / 2 * ∫ (x : Cf), phi full x ^ 2
  · linear_combination mul_le_mul_of_nonneg_left lo C0.le + mul_le_mul_of_nonneg_left (div_le_div_of_nonneg_right S d0.le) C0.le + mul_nonneg e0.le n / 2
  --> ⊢ C * total 0 full full 0 < eps * ∫ (x : Cf), phi full x ^ 2
  · linear_combination mul_lt_mul_of_pos_left up C0 + mul_nonneg e0.le n

theorem lower (F : Facts) (hZ : Z = charge) {E : ℝ} (hE : E = energy - eps) : Claim E := by
  rw [claim_iff, hZ, hE]
  --> ⊢ ∀ (ψ : Cf → ℝ), Test ψ → 0 ≤ Q (fun x => pot charge 1 x - (energy - eps)) ψ
  exact fun ψ h => ((bounds F).1 ψ h).trans (Q_mono F.2.2.1.2.1 h)

theorem upper (F : Facts) (hZ : Z = charge) (hl : repulsion = 1) {E : ℝ} (hE : E = energy + eps) : ¬Claim E := by
  rw [claim_iff, hZ, hE, ← hl]
  --> ⊢ ¬∀ (ψ : Cf → ℝ), Test ψ → 0 ≤ Q (fun x => pot charge repulsion x - (energy + eps)) ψ
  exact (bounds F).2

end DM
end

theorem main : Facts → Claim (-2.2402753635893534458265849063856034920131134515238041903340063820492287398443248118873476378849537239700688508027870655621745503052061981846018366555493779623240212820319110255432656980740288056994444314621782098722628077809662655754193016259450486487293282872836097758836619839653394260880273301957762243168103938210853219844971947388558190196647811) ∧ ¬Claim (-2.2402753635893534458265849063856034920131134515238041903340063820492287398443248118873476378849537239700688508027870655621745503052061981846018366555493779623240212820319110255432656980740288056994444314621782098722628077809662655754193016259450486487293282872836097758836619839653394260880273301957762243168103938210853219844971947388558190196644575) :=
  fun F => ⟨DM.lower F (by norm_num [Z, Numerics.charge]) (by norm_num [Numerics.energy, Numerics.eps]),
    DM.upper F (by norm_num [Z, Numerics.charge]) (by norm_num [Numerics.repulsion]) (by norm_num [Numerics.energy, Numerics.eps])⟩
```
